# The muonic molecule dtμ: bounds proved in Lean

## Problem

I want a rigorous lower bound on the ground-state energy of the muonic molecular ion dtμ, in which a negative muon binds a deuteron of 17.7517 muon masses to a triton of 26.5849. It is the molecule in which muon-catalysed fusion takes place. The Hamiltonian is the nonrelativistic Coulomb one, and all three particles move. The units are muonic atomic units, in which ħ, the elementary charge and the muon's mass are 1. The known value, from my own variational calculation with Laguerre functions of the three distances, is -0.538594982798.

## Result

The exact value is -0.53859498279824977263037423101483147450548079195604255011679772265515416578266… The proved lower and upper bounds agree to 194 decimal places. The bounds differ by 2.3e-195 of the size of the lower one. The known value quoted above is only approximate.

## The claim in Lean 4

```lean
import Mathlib

open MeasureTheory

abbrev Space := EuclideanSpace ℝ (Fin 3)

/-- The mass of one nucleus, in muon masses. -/
noncomputable def firstMass : ℝ := 17.7517

/-- The mass of the other nucleus, in muon masses. -/
noncomputable def secondMass : ℝ := 26.5849

/-- The Coulomb energy of point charges at `x`. -/
noncomputable def potential {N : ℕ} (charge : Fin N → ℝ) (x : Fin N → Space) : ℝ :=
  ∑ i, ∑ j ∈ Finset.Iio i, charge i * charge j / ‖x i - x j‖

noncomputable def kinetic {N : ℕ} (mass : Fin N → ℝ) (ψ : (Fin N → Space) → ℝ)
    (x : Fin N → Space) : ℝ :=
  ∑ i, ∑ k, fderiv ℝ ψ x (Pi.single i (EuclideanSpace.single k 1)) ^ 2 / (2 * mass i)

/-- Every state of `N` moving particles has energy at least `E`. Identical particles have opposite
spins, so `ψ` need have no symmetry. -/
def EnergyAtLeast (N : ℕ) (mass charge : Fin N → ℝ) (E : ℝ) : Prop :=
  ∀ ψ : (Fin N → Space) → ℝ, ContDiff ℝ (⊤ : ℕ∞) ψ → HasCompactSupport ψ →
    E * ∫ x, ψ x ^ 2 ≤ ∫ x, (kinetic mass ψ x + potential charge x * ψ x ^ 2)

def Claim (bound : ℝ) : Prop :=
  EnergyAtLeast 3 ![firstMass, secondMass, 1] ![1, 1, -1] bound
```

## Numerical facts

These assertions were checked in ball arithmetic. The proof assumes them, as the proposition `Facts` about exact real numbers, with their definitions in the namespace `Numerics`. A body of `...` stands for an array in the certificate.

```python
# Written by solver/build.py. The argument is in solver/README.md.
bits = 4959

# ---- The data: a stream of long integers. The proof doesn't depend on how it is decoded. ----
def word(p: Nat) -> Nat: ...
def stepLow(p: Nat) -> Nat: ...
def stepHigh(p: Nat) -> Nat: ...
def streamLength() -> Nat: ...
def start(s: Nat) -> Nat: ...
def shift(s: Nat) -> Nat: ...

@table(16384)
def two(n: Nat) -> Real:
    return real(2) ** n

@table(streamLength())
def width(p: Nat) -> Nat:
    return ((0 if p == 0 else width(p - 1)) + stepLow(p) + 256 * stepHigh(p) + 65408) % 65536

@table(streamLength())
def position(p: Nat) -> Nat:
    return 0 if p == 0 else position(p - 1) + width(p - 1)

def field(p: Nat, n: Nat) -> Nat:
    return (word(p // 32) + 4294967296 * word(p // 32 + 1)) // 2 ** (p % 32) % 2 ** n

def magnitude(p: Nat, n: Nat) -> Real:
    return two(n) + sum(field(p + 32 * i, min(32, n - 32 * i)) * two(32 * i) for i in range((n + 31) // 32))

def number(p: Nat) -> Real:
    return 0 if width(p) == 0 else (real(1) - 2 * field(position(p), 1)) * magnitude(position(p) + 1, width(p) - 1)

def item(s: Nat, i: Nat) -> Real:
    return number(start(s) + i) / two(shift(s))

# ---- The masses: mu(p) / Z is 1 / (2 m) for particle p. ----
Z = real(1038239772526)

def mu(p: Nat) -> Real:
    return real(29243390000) if p == 0 else real(19526870000) if p == 1 else real(519119886263)

# ---- The supersolution phi and the Poincare weights: polynomials in L / (L + x) and so on. All of this is exact. ----
def phiSize(d: Nat) -> Nat: ...
def weightSize(d: Nat) -> Nat: ...
def cells() -> Nat: ...
def cut(d: Nat, c: Nat) -> Real: ...

L = item(0, 0)
beta = item(0, 1)

# The mixed terms of the kinetic energy let one direction lend to another.
def nu(p: Nat, i: Nat) -> Real:
    return item(0, 2 + 2 * p + i)

def spare(m: Real, u: Real, v: Real) -> Real:
    return min(m - u, (m - u) * (m - v) - m * m)

@table(phiSize(0), phiSize(1), phiSize(2))
def phi(i: Nat, j: Nat, k: Nat) -> Real:
    return item(1, (i * phiSize(1) + j) * phiSize(2) + k)

def rho(d: Nat, s: Nat, i: Nat) -> Real:
    return item(3 + d, i - s) if s <= i and i - s < weightSize(d) else 0

def tau(d: Nat, s: Nat, i: Nat) -> Real:
    return item(6 + d, i - s) if s <= i and i - s < weightSize(d) else 0

@table(3)
def size(d: Nat) -> Nat:
    return max(phiSize(d) + (phiSize(d) + 4), weightSize(d) + 5)

largest = max(size(0), max(size(1), size(2)))

def xc(a: Nat, u: Nat) -> Real:
    return (real(1) if u == 2 else 0) if a == 0 else (0 if u == 0 else L if u == 1 else -L) if a == 1 else (-2 * L * L if u == 1 else L * L)

@table(3, 3, largest, largest)
def MM(a: Nat, d: Nat, I: Nat, i: Nat) -> Real:
    return prod(-(i + u) / L for u in range(d)) * xc(a, I - (i + d)) if i + d <= I and I - (i + d) < 3 else 0

@table(3, 3, phiSize(0) + 4, phiSize(1), phiSize(2))
def U1(a: Nat, d: Nat, I: Nat, j: Nat, k: Nat) -> Real:
    return sum(MM(a, d, I, i) * phi(i, j, k) for i in range(phiSize(0)))

@table(3, 3, 3, 3, phiSize(0) + 4, phiSize(1) + 4, phiSize(2))
def U2(a: Nat, b: Nat, d: Nat, e: Nat, I: Nat, J: Nat, k: Nat) -> Real:
    return sum(MM(b, e, J, j) * U1(a, d, I, j, k) for j in range(phiSize(1)))

def U3(I: Nat, J: Nat, K: Nat, a: Nat, b: Nat, c: Nat, d: Nat, e: Nat, f: Nat) -> Real:
    return sum(MM(c, f, K, k) * U2(a, b, d, e, I, J, k) for k in range(phiSize(2)))

@table(4, phiSize(0) + 4, phiSize(1) + 4, phiSize(2) + 4)
def opQ(p: Nat, I: Nat, J: Nat, K: Nat) -> Real:
    def U(a: Nat, b: Nat, c: Nat, d: Nat, e: Nat, f: Nat) -> Real:
        return U3(I, J, K, a, b, c, d, e, f)
    def V(t: Nat, a: Nat, b: Nat, c: Nat, d: Nat, e: Nat, f: Nat) -> Real:
        return U(a, b, c, d, e, f) if t == 0 else U(b, a, c, e, d, f) if t == 1 else U(b, c, a, e, f, d)
    def metric(t: Nat, d: Nat) -> Real:
        return V(t, 2, 1, 0, d, 0, 0) + V(t, 2, 0, 1, d, 0, 0) + V(t, 1, 2, 0, d, 0, 0) + V(t, 1, 0, 2, d, 0, 0) + 2 * V(t, 1, 1, 1, d, 0, 0)
    def drift(t: Nat) -> Real:
        return (2 * (V(t, 1, 1, 0, 1, 0, 0) + V(t, 1, 0, 1, 1, 0, 0) + V(t, 0, 1, 1, 1, 0, 0)) + V(t, 0, 2, 0, 1, 0, 0) + V(t, 0, 0, 2, 1, 0, 0)
                + V(t, 0, 0, 2, 0, 1, 0) + V(t, 0, 2, 0, 0, 0, 1) - V(t, 0, 2, 0, 0, 1, 0) - V(t, 0, 0, 2, 0, 0, 1))
    def lap(t: Nat) -> Real:
        return (metric(t, 2) + drift(t) + V(t, 0, 2, 1, 0, 2, 0) + V(t, 0, 1, 2, 0, 2, 0) + V(t, 0, 2, 1, 0, 0, 2) + V(t, 0, 1, 2, 0, 0, 2)
                - 2 * (V(t, 0, 2, 1, 0, 1, 1) + V(t, 0, 1, 2, 0, 1, 1)))
    def coul() -> Real:
        return U(0, 0, 2, 0, 0, 0) - U(2, 0, 0, 0, 0, 0) - U(0, 2, 0, 0, 0, 0) - U(1, 1, 0, 0, 0, 0) - U(1, 0, 1, 0, 0, 0) - U(0, 1, 1, 0, 0, 0)
    return (mu(p) * metric(p, 0) + nu(p, 0) * (V(p, 2, 1, 0, 0, 0, 0) + V(p, 1, 2, 0, 0, 0, 0))
            + nu(p, 1) * (V(p, 2, 0, 1, 0, 0, 0) + V(p, 1, 0, 2, 0, 0, 0)) if p < 3 else
            Z * (coul() - beta * (metric(0, 0) + U(0, 2, 1, 0, 0, 0) + U(0, 1, 2, 0, 0, 0))) - mu(0) * lap(0) - mu(1) * lap(1) - mu(2) * lap(2))

@table(4, 3, largest)
def weight(p: Nat, d: Nat, I: Nat) -> Real:
    return tau(d, 2, I) if p == d else rho(d, 5, I)

def product(p: Nat, I: Nat, J: Nat, K: Nat) -> Real:
    return sum(sum(sum(phi(i, j, k) * opQ(p, I - i, J - j, K - k)
                       if i <= I and I - i < phiSize(0) + 4 else 0 for i in range(phiSize(0)))
                   if j <= J and J - j < phiSize(1) + 4 else 0 for j in range(phiSize(1)))
               if k <= K and K - k < phiSize(2) + 4 else 0 for k in range(phiSize(2)))

@table(5, size(2), size(1), size(0))
def poly(p: Nat, K: Nat, J: Nat, I: Nat) -> Real:
    return ((((phi(I, J, K) if I < phiSize(0) else 0) if J < phiSize(1) else 0) if K < phiSize(2) else 0) - (real(1) if I + J + K == 0 else 0)
            if p == 4 else product(p, I, J, K) + (Z if p == 3 else -Z) * (weight(p, 0, I) * weight(p, 1, J) * weight(p, 2, K)))

@table(largest, largest)
def binomial(n: Nat, k: Nat) -> Real:
    return choose(n, k)

@table(3, cells(), largest, largest)
def bernstein(d: Nat, c: Nat, m: Nat, i: Nat) -> Real:
    return sum(cut(d, c + 1) ** l * cut(d, c) ** (i - l) * binomial(i, l) * binomial(size(d) - 1 - i, m - l)
               if l <= m and m - l < size(d) - i else 0 for l in range(i + 1))

def negatives(p: Nat, i: Nat, a: Nat) -> Nat:
    @table(size(2), size(1))
    def first(K: Nat, J: Nat) -> Real:
        return sum(bernstein(0, a, i, I) * poly(p, K, J, I) for I in range(size(0)))
    @table(size(1), cells(), size(2))
    def second(j: Nat, b: Nat, K: Nat) -> Real:
        return sum(bernstein(1, b, j, J) * first(K, J) for J in range(size(1)))
    return sum(0 if 0 <= sum(bernstein(2, c, k, K) * second(j, b, K) for K in range(size(2))) else 1
               for j in range(size(1)) for b in range(cells()) for k in range(size(2)) for c in range(cells()))

assert 0 < spare(mu(2), nu(0, 0), nu(1, 0)) and 0 < spare(mu(1), nu(0, 1), nu(2, 0)) and 0 < spare(mu(0), nu(1, 1), nu(2, 1))
assert 0 < L and all(cut(d, 0) == 0 and cut(d, cells()) == 1 and 0 < item(2, d) and item(2, d) < item(2, 3 + d) for d in range(3))
assert all(item(2, d) * I * tau(d, 0, I) == L * L * (item(2, d) * rho(d, 1, I) - item(2, 3 + d) * rho(d, 2, I))
           for d in range(3) for I in range(weightSize(d) + 2))
assert all(0 <= sum(bernstein(d, c, m, i) * weight(p, d, i) for i in range(size(d)))
           for p in range(4) for d in range(3) for c in range(cells()) for m in range(size(d)))
assert all(negatives(p, i, a) == 0 for p in range(5) for i in range(size(0)) for a in range(cells()))

# ---- The trial function. Lean needn't know how its coefficients F and J0 are decoded. ----
def nr() -> Nat: ...
def na() -> Nat: ...
def nb() -> Nat: ...
def nl() -> Nat: ...
def envelope() -> Nat: ...
def keep(i: Nat) -> Nat: ...
def smallness(i: Nat) -> Nat: ...
def maxRank() -> Nat: ...
def rank(k: Nat) -> Nat: ...
def place(k: Nat, side: Nat, i: Nat) -> Nat: ...
def length(v: Nat) -> Nat: ...
def group() -> Nat: ...
def most() -> Nat: ...
def dims(c: Nat, side: Nat) -> Nat: ...
def home(v: Nat, i: Nat) -> Nat: ...
def span(v: Nat) -> Nat: ...

h = 224 / 1
stretch = 11 / 2
E = item(9, 0)
gamma = item(9, 1)

# This is x. In ball arithmetic it drops the bits below big / 2^bits, which makes later products faster.
def short(x: Real, big: Real) -> Real:
    return x + big - big

@table(270)
def half(n: Nat) -> Real:
    return 1 / two(60 * n)

def search(n: Nat, x: Real, low: Nat, step: Nat) -> Nat:
    return low if n == 0 else search(n - 1, x, low if x < low + step else low + step, step // 2)

def chop(n: Nat, x: Real) -> Real:
    top = 0 if n == 0 or x < two(60 * (n - 1)) else search(60, x * half(n - 1), 0, 576460752303423488) * two(60 * (n - 1))
    return 0 if n == 0 else top + chop(n - 1, x - top)

# An exact integer near x, which must be below 2^(60 n).
def nearest(n: Nat, x: Real) -> Real:
    m = chop(n, abs(x) + 576460752306569217 * half(1))
    return m if m == 0 or 0 < x else -m

@table(nl())
def lam(i: Nat) -> Real:
    return abs(item(10, i))

@table(nl(), nl())
def beta0(i: Nat, j: Nat) -> Real:
    l = lam(i) + lam(j) + 2
    return factorial(2 * envelope()) / prod(l + u for u in range(2 * envelope() + 1)) if j <= i else 0

@table(nl(), nl(), 9)
def betas(i: Nat, j: Nat, t: Nat) -> Real:
    l = lam(i) + lam(j) + 2
    return ((beta0(i, j) if j <= i else beta0(j, i)) * prod(real(2 * envelope() + 1 + u) for u in range(t))
            / prod(l + (2 * envelope() + 1 + u) for u in range(t)))

# Loops of fewer than eight steps don't start threads, which would be slow for each entry of a recursive table.
def index(a: Nat, b: Nat, c: Nat, d: Nat) -> Nat:
    return 343 * a + 49 * b + 7 * c + d

# Gaussian elimination makes the radial functions orthonormal. Row 2 i + 1 is row 2 i divided by its pivot.
@table(2 * nl(), nl())
def gauss(i: Nat, j: Nat) -> Real:
    return (0 if j < i // 2 else gauss(i - 1, j) / gauss(i - 1, i // 2) if i % 2 == 1 else
            nearest(keep(7) + 1, (betas(i // 2, j, 4) - 2 * betas(i // 2, j, 5) + betas(i // 2, j, 6))
                    * two(60 * keep(7) + smallness(i // 2) + smallness(j))
                    - sum(gauss(2 * index(a, b, c, d) + 1, i // 2) * gauss(2 * index(a, b, c, d), j) if 2 * index(a, b, c, d) + 1 < i else 0
                          for a in range(2) for b in range(7) for c in range(7) for d in range(min(7, i // 2 - index(a, b, c, 0))))))

@table(nl(), nl())
def orthogonal(i: Nat, j: Nat) -> Real:
    return (two(60 * keep(7)) if j == i else 0 if i < j else
            -nearest(2 * keep(7), sum(gauss(2 * index(a, b, c, d) + 1, i) * orthogonal(index(a, b, c, d), j) if index(a, b, c, d) < i else 0
                                      for a in range(2) for b in range(7) for c in range(7) for d in range(min(7, i - index(a, b, c, 0))))))

@table(nl(), nl())
def orthonormal(j: Nat, i: Nat) -> Real:
    return 0 if i < j else short(orthogonal(i, j) * two(smallness(j)) / sqrt(gauss(2 * i, i) * two(60 * keep(7))), two(keep(6) + smallness(j)))

@table(nr(), nl())
def mixing(r: Nat, i: Nat) -> Real:
    return item(11, r * (nl() + 1) + i) / item(11, r * (nl() + 1) + nl())

@table(nr(), nl())
def F(r: Nat, j: Nat) -> Real:
    unit = two(smallness(j)) * half(keep(0))
    return nearest(2 * keep(7), sum(mixing(r, i) * orthonormal(j, i) for i in range(nl())) / unit) * unit

# Each group of degrees in b has its own bases in the other two directions.
sides = 2 * ((nb() + group() - 1) // group())

@table(sides * most())
def begin(v: Nat) -> Nat:
    return start(14) if v == 0 else begin(v - 1) + span(v - 1)

@table(sides, max(nr(), na()), most())
def basis(s: Nat, i: Nat, t: Nat) -> Real:
    v = s * most() + t
    return (short(number(begin(v) + 1 + home(s, i) - t) / number(begin(v)), two(keep(2) - width(begin(v))))
            if t <= home(s, i) and 1 + home(s, i) - t < span(v) else 0)

# In those bases, the coefficients for each degree k in b are stored as a pivoted LU factorisation.
@table(2 * nb() * maxRank())
def vector(v: Nat) -> Nat:
    return start(13) if v == 0 else vector(v - 1) + length(v - 1)

def entry(v: Nat, i: Nat) -> Real:
    return number(vector(v) + i) if i < length(v) else 0

@table(nb(), most(), maxRank())
def left(k: Nat, r: Nat, t: Nat) -> Real:
    v = 2 * (k * maxRank() + t)
    return (short(entry(v, place(k, 0, r) - t) / entry(v, 0), two(keep(2) - width(vector(v))))
            if r < dims(k // group(), 0) and t <= place(k, 0, r) and place(k, 0, r) - t < length(v) else 0)

@table(nb(), most(), maxRank())
def right(k: Nat, j: Nat, t: Nat) -> Real:
    v = 2 * (k * maxRank() + t)
    return entry(v, 0) if t == place(k, 1, j) else entry(v + 1, place(k, 1, j) - t - 1) if t < place(k, 1, j) else 0

@table(nb(), most(), most())
def core(k: Nat, j: Nat, r: Nat) -> Real:
    return (sum(left(k, r, t) * right(k, j, t) for t in range(min(rank(k), min(place(k, 0, r), place(k, 1, j)) + 1)))
            if r < dims(k // group(), 0) and j < dims(k // group(), 1) else 0)

@table(nb(), nr(), most())
def spread(k: Nat, r: Nat, j: Nat) -> Real:
    c = k // group()
    return short(sum(basis(2 * c, r, t) * core(k, j, t) for t in range(min(dims(c, 0), home(2 * c, r) + 1))), two(keep(2))) if j < dims(c, 1) else 0

def coefficient(r: Nat, j: Nat, k: Nat) -> Real:
    c = k // group()
    return nearest(keep(0), 8 * sum(basis(2 * c + 1, j, t) * spread(k, r, t) for t in range(min(dims(c, 1), home(2 * c + 1, j) + 1))))

# Chebyshev coefficients of the angular functions, and of their derivatives.
@table(nr(), na() + 12, nb() + 8)
def J0(r: Nat, j: Nat, k: Nat) -> Real:
    return coefficient(r, j, k) if j < na() and k < nb() else 0

@table(nr(), na() + 12, nb() + 8)
def J1(r: Nat, j: Nat, k: Nat) -> Real:
    return sum(2 * (j + 1 + 2 * t) * J0(r, j + 1 + 2 * t, k) for t in range((na() - j) // 2))

@table(nr(), na() + 12, nb() + 8)
def J2(r: Nat, j: Nat, k: Nat) -> Real:
    return sum(2 * (j + 1 + 2 * t) * J1(r, j + 1 + 2 * t, k) for t in range((na() - j) // 2))

@table(nr(), na() + 12, nb() + 8)
def J3(r: Nat, j: Nat, k: Nat) -> Real:
    return sum(2 * (k + 1 + 2 * t) * J0(r, j, k + 1 + 2 * t) for t in range((nb() - k) // 2))

@table(nr(), na() + 12, nb() + 8)
def J4(r: Nat, j: Nat, k: Nat) -> Real:
    return sum(2 * (k + 1 + 2 * t) * J1(r, j, k + 1 + 2 * t) for t in range((nb() - k) // 2))

@table(nr(), na() + 12, nb() + 8)
def J5(r: Nat, j: Nat, k: Nat) -> Real:
    return sum(2 * (k + 1 + 2 * t) * J3(r, j, k + 1 + 2 * t) for t in range((nb() - k) // 2))

def J6(r: Nat, j: Nat, k: Nat) -> Real:
    return item(12, r) if j == 0 and k == 0 else 0

def four(i: Nat, r: Nat, a: Nat, b: Nat, c: Nat, d: Nat) -> Real:
    return (J0(r, a, c) + J0(r, b, c) + (J0(r, a, d) + J0(r, b, d)) if i == 0 else
            J1(r, a, c) + J1(r, b, c) + (J1(r, a, d) + J1(r, b, d)) if i == 1 else
            J2(r, a, c) + J2(r, b, c) + (J2(r, a, d) + J2(r, b, d)) if i == 2 else
            J3(r, a, c) + J3(r, b, c) + (J3(r, a, d) + J3(r, b, d)) if i == 3 else
            J4(r, a, c) + J4(r, b, c) + (J4(r, a, d) + J4(r, b, d)) if i == 4 else
            J5(r, a, c) + J5(r, b, c) + (J5(r, a, d) + J5(r, b, d)) if i == 5 else
            J6(r, a, c) + J6(r, b, c) + (J6(r, a, d) + J6(r, b, d)))

# The Chebyshev coefficients of the Hamiltonian. Lean checks them.
def W00(m: Nat, l: Nat) -> Real:
    return ((-8778007088955 / 32 if l == 0 else 317443125 / 2 if l == 1 else 15933465625 / 8 if l == 2 else 0) if m == 0 else (7239435266521 / 8 if l == 0 else -3712704375 / 1 if l == 1 else 5126419375 / 2 if l == 2 else 0) if m == 1 else (-2020492251585 / 8 if l == 0 else -1490602500 / 1 if l == 1 else 692759375 / 2 if l == 2 else 0) if m == 2 else (225137055335 / 8 if l == 0 else 1946064375 / 1 if l == 1 else -692759375 / 2 if l == 2 else 0) if m == 3 else (-491346297281 / 32 if l == 0 else -869518125 / 2 if l == 1 else -969863125 / 8 if l == 2 else 0) if m == 4 else 0)

# Left out here: 42 repetitive lines, which define W01, W02, W03, W05, W10, W11, W13, W16, W20, W26, W30, W36 and more.

def W50(m: Nat, l: Nat) -> Real:
    return ((3 / 8 if l == 0 else 0) if m == 0 else (1 / 2 if l == 0 else 0) if m == 1 else (1 / 8 if l == 0 else 0) if m == 2 else 0)

def W56(m: Nat, l: Nat) -> Real:
    return ((1 / 4 if l == 0 else 0) if m == 0 else (1 / 4 if l == 0 else 0) if m == 1 else 0)

@table(6, 7, 7, 5)
def W(o: Nat, i: Nat, m: Nat, l: Nat) -> Real:
    return ((W00(m, l) if i == 0 else W01(m, l) if i == 1 else W02(m, l) if i == 2 else W03(m, l) if i == 3 else W05(m, l) if i == 5 else 0) if o == 0 else (W10(m, l) if i == 0 else W11(m, l) if i == 1 else W13(m, l) if i == 3 else W16(m, l) if i == 6 else 0) if o == 1 else (W20(m, l) if i == 0 else W26(m, l) if i == 6 else 0) if o == 2 else (W30(m, l) if i == 0 else W36(m, l) if i == 6 else 0) if o == 3 else (W40(m, l) if i == 0 else W46(m, l) if i == 6 else 0) if o == 4 else (W50(m, l) if i == 0 else W56(m, l) if i == 6 else 0) if o == 5 else 0)

def lastW(n: Nat, o: Nat, i: Nat, m: Nat) -> Nat:
    return 0 if n == 0 else lastW(n - 1, o, i, m) if W(o, i, m, n - 1) == 0 else n

@table(6, 7, 7)
def reachW(o: Nat, i: Nat, m: Nat) -> Nat:
    return lastW(5, o, i, m)

@table(6, nr(), na() + 6, nb() + 4)
def Y(o: Nat, r: Nat, j: Nat, k: Nat) -> Real:
    return sum(0 if W(o, i, m, l) == 0 else W(o, i, m, l) * four(i, r, j + m, j - m + (m - j), k + l, k - l + (l - k))
               for i in range(7) for m in range(7) for l in range(reachW(o, i, m)))

def last(n: Nat, o: Nat, r: Nat, j: Nat) -> Nat:
    return 0 if n == 0 else last(n - 1, o, r, j) if Y(o, r, j, n - 1) == 0 else n

@table(6, nr(), na() + 6)
def reach(o: Nat, r: Nat, j: Nat) -> Nat:
    return last(nb() + 4, o, r, j)

assert 0 < envelope() and 0 < na() and 0 < nb() and E < 0 and 0 < gamma and gamma ** 2 <= 12 * (2 * stretch - 1)
assert all(reachW(o, i, m) <= 5 and all(l < reachW(o, i, m) or W(o, i, m, l) == 0 for l in range(5))
           for o in range(6) for i in range(7) for m in range(7))
assert all(reach(o, r, j) <= nb() + 4 and all(k < reach(o, r, j) or Y(o, r, j, k) == 0 for k in range(nb() + 4))
           for o in range(6) for r in range(nr()) for j in range(na() + 6))

# Radial integrals.
@table(nl(), 5, 5)
def co(i: Nat, o: Nat, j: Nat) -> Real:
    n = real(envelope()) + 2
    l = lam(i)
    return ((real(1) if j == 2 else 0) if o == 0 else
            (l + n if j == 2 else -n if j == 1 else 0) if o == 1 else
            ((l + n) * (l + n) if j == 2 else n * (1 - 2 * (l + n)) if j == 1 else n * (n - 1) if j == 0 else 0) if o == 2 else
            (1 if j == 2 else -1 if j == 3 else 0) if o == 3 else
            (-E if j == 2 else 2 * E if j == 3 else -E if j == 4 else 0))

def g(o: Nat, p: Nat, i: Nat, m: Nat) -> Real:
    return sum(0 if co(i, o, j) == 0 else co(i, o, j) * sum(co(m, p, l) * betas(i, m, j + l) for l in range(5)) for j in range(5))

@table(5, 5, nl(), nl())
def gram0(o: Nat, p: Nat, m: Nat, i: Nat) -> Real:
    return short(g(o, p, i, m), two(keep(3)) / two(smallness(i) + smallness(m))) if p <= o else 0

@table(5, 5, nr(), nl())
def gram1(o: Nat, p: Nat, r: Nat, m: Nat) -> Real:
    return short(sum(F(r, i) * gram0(o, p, m, i) for i in range(nl())), two(keep(4)) / two(smallness(m))) if p <= o else 0

def gram(o: Nat, r: Nat, p: Nat, s: Nat) -> Real:
    return sum(F(s, m) * gram1(o, p, r, m) for m in range(nl()))

# Angular integrals.
@table(na() + nb() + 6)
def hf(j: Nat) -> Real:
    return 1 / 2 if j == 0 else 1

def intT(n: Nat) -> Real:
    return 1 / (1 - real(n) * n) if n % 2 == 0 else 0

@table(max(na(), nb()) + 6, max(na(), nb()) + 6)
def gl(i: Nat, j: Nat) -> Real:
    return short(hf(i) * hf(j) * (intT(i + j) + intT(i - j + (j - i))), two(keep(1)))

@table(nr(), nb() + 4, na() + 6)
def dual0(r: Nat, k: Nat, j: Nat) -> Real:
    return short(sum(gl(k, l) * Y(5, r, j, l) for l in range(reach(5, r, j))), two(keep(5)))

@table(nr(), na() + 6, nb() + 4)
def dual(r: Nat, j: Nat, k: Nat) -> Real:
    return short(sum(gl(j, m) * dual0(r, k, m) for m in range(na() + 6)), two(keep(5)))

@table(5)
def en(o: Nat) -> Real:
    return sum(gram(4, s, o, r) * sum(Y(o, r, j, k) * dual(s, j, k) for j in range(na() + 6) for k in range(reach(o, r, j)))
               for r in range(nr()) for s in range(nr()))

def pair(o: Nat, r: Nat, p: Nat, s: Nat) -> Real:
    return gram(o, r, p, s) * sum(hf(j) * (sum(Y(o, r, j, k) * Y(p, s, j, k) for k in range(min(reach(o, r, j), reach(p, s, j))))
                                           - hf(0) * (Y(o, r, j, 0) * Y(p, s, j, 0))) for j in range(na() + 6))

@table(5 * nr())
def row(p: Nat) -> Real:
    return pair(p // nr(), p % nr(), p // nr(), p % nr()) + 2 * sum(pair(p // nr(), p % nr(), q // nr(), q % nr()) for q in range(p))

# The integrals of psi^2 and psi (H - E) psi, and an upper bound on that of ((H - E) psi)^2.
norm = 4 * h ** 4 * stretch / (Z * E ** 2) * en(4)
excess = 4 * h ** 4 * stretch / (Z * -E) * sum(en(o) for o in range(5))
variance = 2 * stretch * h ** 2 / (gamma * Z ** 2) * (pi ** 2 / 4 * sum(row(p) for p in range(5 * nr())))

# Temple's inequality gives the lower bound, and the variational principle gives the upper bound.
lower = -0.5385949827982497726303742310148314745054807919560425501167977226551541657826612409795805846673243914144157791457026237157584240126492467076549834197050221737166065910442581919829221244839866648583347
upper = -0.5385949827982497726303742310148314745054807919560425501167977226551541657826612409795805846673243914144157791457026237157584240126492467076549834197050221737166065910442581919829221244839866648571044
assert (lower < beta and excess + (E - beta) * norm < 0 and excess + (E - upper) * norm < 0 and
        variance + 2 * (E - beta) * excess + (E - beta) ** 2 * norm + (beta - lower) * (excess + (E - beta) * norm) <= 0)
```

The certificate's arrays, by value or by size: word: 4528114; stepLow: 1734626; stepHigh: 1734626; streamLength = 1734626; start = [0, 8, 1772, 1778, 1799, 1831, 1843, 1864, 1896, 1908, 1910, 2293, 94453, 94693, 1500566]; shift = [40, 29, 0, 0, 0, 0, 0, 0, 0, 366, 277, 0, 0, 0, 0]; phiSize = [14, 14, 9]; weightSize = [21, 32, 12]; cells = 6; cut: 3 × 7; nr = 240; na = 225; nb = 126; nl = 383; envelope = 1297; smallness: 383; maxRank = 160; rank: 126; place: 126 × 2 × 247; length: 40320; group = 14; most = 247; dims = [[233, 160], [202, 140], [169, 118], [137, 94], [105, 71], [72, 48], [33, 29], [20, 18], [9, 9]]; home: 18 × 247; span: 4446; keep = [7, 4217, 4879, 2733, 3475, 4573, 4413, 35].

## Proof

Comments that start with `-->` or `/->` are Lean's own output: what is new in the first goal and its hypotheses before the next tactic, apart from very long entries. In them, … is a subterm that hasn't changed since that goal or hypothesis was last shown.

```lean
/-! ## Calculus on the octant of perimetric coordinates -/
noncomputable section
namespace TB
open Set Filter Topology

abbrev P := ℝ × ℝ × ℝ
def O : Set P := Ioi 0 ×ˢ Ioi 0 ×ˢ Ioi 0
lemma mem_O {q : P} : q ∈ O ↔ 0 < q.1 ∧ 0 < q.2.1 ∧ 0 < q.2.2 := Iff.rfl
lemma O_open : IsOpen O := isOpen_Ioi.prod (isOpen_Ioi.prod isOpen_Ioi)
lemma O_meas : MeasurableSet O := O_open.measurableSet

/-- Half the perimeter. -/
def sm (q : P) : ℝ := q.1 + q.2.1 + q.2.2
/-- The product of the three distances. -/
def wt (q : P) : ℝ := (q.1 + q.2.1) * (q.1 + q.2.2) * (q.2.1 + q.2.2)
/-- `wt` times the potential minus `E`. -/
def vw (E : ℝ) (q : P) : ℝ :=
  (q.1 + q.2.2) * (q.2.1 + q.2.2) - (q.1 + q.2.1) * (q.1 + q.2.1 + 2 * q.2.2) - E * wt q
lemma wt_pos {q : P} (h : q ∈ O) : 0 < wt q := by
  obtain ⟨a, b, c⟩ := mem_O.1 h; unfold wt; /-> a : 0 < q.1;  b : 0 < q.2.1;  c : 0 < q.2.2  ⊢ 0 < (q.1 + q.2.1) * (q.1 + q.2.2) * (q.2.1 + q.2.2) -/ positivity
lemma sm_pos {q : P} (h : q ∈ O) : 0 < sm q := by
  obtain ⟨a, b, c⟩ := mem_O.1 h; unfold sm; /-> a : 0 < q.1;  b : 0 < q.2.1;  c : 0 < q.2.2  ⊢ 0 < q.1 + q.2.1 + q.2.2 -/ positivity
@[fun_prop] lemma sm_cont : Continuous sm := by unfold sm; /-> ⊢ Continuous fun q => q.1 + q.2.1 + q.2.2 -/ fun_prop
@[fun_prop] lemma wt_cont : Continuous wt := by unfold wt; fun_prop
@[fun_prop] lemma vw_cont (E) : Continuous (vw E) := by unfold vw; /-> ⊢ Continuous fun q => (q.1 + q.2.2) * (q.2.1 + q.2.2) - (q.1 + q.2.1) * (q.1 + q.2.1 + 2 * q.2.2) - E * wt q -/ fun_prop

/-- `wt` times the kinetic form. The entries of `μ` are `1 / (2 m)`. -/
def T (μ q : P) (a b c a' b' c' : ℝ) : ℝ :=
  μ.1 * (q.2.1 + q.2.2) * (sm q * q.1 * (a * a') + q.2.1 * q.2.2 * ((b - c) * (b' - c')))
  + μ.2.1 * (q.1 + q.2.2) * (sm q * q.2.1 * (b * b') + q.1 * q.2.2 * ((a - c) * (a' - c')))
  + μ.2.2 * (q.1 + q.2.1) * (sm q * q.2.2 * (c * c') + q.1 * q.2.1 * ((a - b) * (a' - b')))

lemma T_ge {μ q : P} (hμ : μ ∈ O) (hq : q ∈ O) (a b c : ℝ) :
    μ.1 * (q.2.1 + q.2.2) * sm q * q.1 * a ^ 2 + μ.2.1 * (q.1 + q.2.2) * sm q * q.2.1 * b ^ 2
      + μ.2.2 * (q.1 + q.2.1) * sm q * q.2.2 * c ^ 2 ≤ T μ q a b c a b c := by
  obtain ⟨_, _, _⟩ := mem_O.1 hμ; obtain ⟨_, _, _⟩ := mem_O.1 hq
  --> left✝³ : 0 < μ.1;  left✝² : 0 < μ.2.1;  right✝¹ : 0 < μ.2.2;  left✝¹ : 0 < q.1;  left✝ : 0 < q.2.1
  --> right✝ : 0 < q.2.2
  have : 0 ≤ μ.1 * (q.2.1 + q.2.2) * (q.2.1 * q.2.2 * (b - c) ^ 2) + μ.2.1 * (q.1 + q.2.2) * (q.1 * q.2.2 * (a - c) ^ 2)
    + μ.2.2 * (q.1 + q.2.1) * (q.1 * q.2.1 * (a - b) ^ 2) := by positivity
  unfold T; /-> ⊢ … ≤ μ.1 * (q.2.1 + q.2.2) * (sm q * q.1 * (a * a) + q.2.1 * q.2.2 * ((b - c) * (b - c))) + μ.2.1 * (q.1 + q.2.2) * (sm q * q.2.1 * (b * b) + q.1 * q.2.2 * ((a - c) * (a - c))) + μ.2.2 * (q.1 + q.2.1) * (sm q * q.2.2 * (c * c) + q.1 * q.2.1 * ((a - b) * (a - b))) -/ linarith
lemma T_ge' {μ q : P} (hμ : μ ∈ O) (hq : q ∈ O) (a b c : ℝ) :
    μ.1 * (q.2.1 + q.2.2) * sm q * q.1 * a ^ 2 ≤ T μ q a b c a b c ∧
    μ.2.1 * (q.1 + q.2.2) * sm q * q.2.1 * b ^ 2 ≤ T μ q a b c a b c ∧
    μ.2.2 * (q.1 + q.2.1) * sm q * q.2.2 * c ^ 2 ≤ T μ q a b c a b c := by
  have := T_ge hμ hq a b c; have := sm_pos hq
  --> this✝ : μ.1 * (q.2.1 + q.2.2) * sm q * q.1 * a ^ 2 + μ.2.1 * (q.1 + q.2.2) * sm q * q.2.1 * b ^ 2 + μ.2.2 * (q.1 + q.2.1) * sm q * q.2.2 * c ^ 2 ≤ T μ q a b c a b c
  --> this : 0 < sm q
  obtain ⟨_, _, _⟩ := mem_O.1 hμ; obtain ⟨_, _, _⟩ := mem_O.1 hq
  --> left✝³ : 0 < μ.1;  left✝² : 0 < μ.2.1;  right✝¹ : 0 < μ.2.2;  left✝¹ : 0 < q.1;  left✝ : 0 < q.2.1
  --> right✝ : 0 < q.2.2
  have : 0 ≤ μ.1 * (q.2.1 + q.2.2) * sm q * q.1 * a ^ 2 := by positivity
  have : 0 ≤ μ.2.1 * (q.1 + q.2.2) * sm q * q.2.1 * b ^ 2 := by positivity
  have : 0 ≤ μ.2.2 * (q.1 + q.2.1) * sm q * q.2.2 * c ^ 2 := by positivity
  refine ⟨?_, ?_, ?_⟩ <;> linarith
lemma T_nonneg {μ q : P} (hμ : μ ∈ O) (hq : q ∈ O) (a b c : ℝ) : 0 ≤ T μ q a b c a b c := by
  refine le_trans ?_ (T_ge hμ hq a b c); have := sm_pos hq
  --> this : 0 < sm q
  --> ⊢ 0 ≤ μ.1 * (q.2.1 + q.2.2) * sm q * q.1 * a ^ 2 + μ.2.1 * (q.1 + q.2.2) * sm q * q.2.1 * b ^ 2 + μ.2.2 * (q.1 + q.2.1) * sm q * q.2.2 * c ^ 2
  obtain ⟨_, _, _⟩ := mem_O.1 hμ; obtain ⟨_, _, _⟩ := mem_O.1 hq
  --> left✝³ : 0 < μ.1;  left✝² : 0 < μ.2.1;  right✝¹ : 0 < μ.2.2;  left✝¹ : 0 < q.1;  left✝ : 0 < q.2.1
  --> right✝ : 0 < q.2.2
  positivity

def lin (a b c : ℝ) : P →L[ℝ] ℝ :=
  a • ContinuousLinearMap.fst ℝ ℝ (ℝ × ℝ) + (b • ContinuousLinearMap.fst ℝ ℝ ℝ + c • ContinuousLinearMap.snd ℝ ℝ ℝ).comp
    (ContinuousLinearMap.snd ℝ ℝ (ℝ × ℝ))
@[simp] lemma lin_apply (a b c : ℝ) (v : P) : lin a b c v = a * v.1 + b * v.2.1 + c * v.2.2 := by
  simp [lin, add_assoc]

/-- `f` has gradient `(a, b, c)` at `q`. -/
def HG (f : P → ℝ) (q : P) (a b c : ℝ) : Prop := HasFDerivAt f (lin a b c) q

section
variable {f g : P → ℝ} {q : P} {a b c a' b' c' : ℝ}
lemma HG.of {L : P →L[ℝ] ℝ} (h : HasFDerivAt f L q) (e : ∀ v : P, L v = a * v.1 + b * v.2.1 + c * v.2.2) :
    HG f q a b c := h.congr_fderiv (ContinuousLinearMap.ext fun v => by simp [e])
lemma HG.fd (h : HG f q a b c) : HasFDerivAt f (lin a b c) q := h
lemma HG.diff (h : DifferentiableAt ℝ f q) :
    HG f q (fderiv ℝ f q (1, 0, 0)) (fderiv ℝ f q (0, 1, 0)) (fderiv ℝ f q (0, 0, 1)) :=
  .of h.hasFDerivAt fun v => by
    --> ⊢ (fderiv ℝ f q) v = (fderiv ℝ f q) (1, 0, 0) * v.1 + (fderiv ℝ f q) (0, 1, 0) * v.2.1 + (fderiv ℝ f q) (0, 0, 1) * v.2.2
    have : v = v.1 • ((1, 0, 0) : P) + v.2.1 • (0, 1, 0) + v.2.2 • (0, 0, 1) := by simp
    conv_lhs => rw [this, map_add, map_add, map_smul, map_smul, map_smul]
    --> ⊢ v.1 • (fderiv ℝ f q) (1, 0, 0) + v.2.1 • (fderiv ℝ f q) (0, 1, 0) + v.2.2 • (fderiv ℝ f q) (0, 0, 1) = …
    simp only [smul_eq_mul]; /-> ⊢ v.1 * (fderiv ℝ f q) (1, 0, 0) + v.2.1 * (fderiv ℝ f q) (0, 1, 0) + v.2.2 * (fderiv ℝ f q) (0, 0, 1) = … -/ ring
lemma HG.eq (h : HG f q a b c) (ha : a = a') (hb : b = b') (hc : c = c') : HG f q a' b' c' := by
  subst ha hb hc; /-> ⊢ HG f q a b c -/ exact h
lemma HG.unique (h : HG f q a b c) (h' : HG f q a' b' c') : a = a' ∧ b = b' ∧ c = c' := by
  have := h.fd.unique h'.fd
  --> this : lin a b c = lin a' b' c'
  exact ⟨by simpa using congr($this (1, 0, 0)), by simpa using congr($this (0, 1, 0)), by simpa using congr($this (0, 0, 1))⟩
lemma HG.const (k : ℝ) : HG (fun _ => k) q 0 0 0 := .of (hasFDerivAt_const k q) (by simp)
lemma HG.x : HG (fun q => q.1) q 1 0 0 := .of hasFDerivAt_fst (by simp)
lemma HG.y : HG (fun q => q.2.1) q 0 1 0 := .of (hasFDerivAt_snd (𝕜 := ℝ)).fst (by simp)
lemma HG.z : HG (fun q => q.2.2) q 0 0 1 := .of (hasFDerivAt_snd (𝕜 := ℝ)).snd (by simp)
lemma HG.add (h : HG f q a b c) (k : HG g q a' b' c') : HG (fun q => f q + g q) q (a + a') (b + b') (c + c') :=
  .of (h.fd.add k.fd) fun v => by simp; /-> ⊢ a * v.1 + b * v.2.1 + c * v.2.2 + (a' * v.1 + b' * v.2.1 + c' * v.2.2) = (a + a') * v.1 + (b + b') * v.2.1 + (c + c') * v.2.2 -/ ring
lemma HG.sub (h : HG f q a b c) (k : HG g q a' b' c') : HG (fun q => f q - g q) q (a - a') (b - b') (c - c') :=
  .of (h.fd.sub k.fd) fun v => by simp; /-> ⊢ a * v.1 + b * v.2.1 + c * v.2.2 - (a' * v.1 + b' * v.2.1 + c' * v.2.2) = (a - a') * v.1 + (b - b') * v.2.1 + (c - c') * v.2.2 -/ ring
lemma HG.mul (h : HG f q a b c) (k : HG g q a' b' c') :
    HG (fun q => f q * g q) q (a * g q + f q * a') (b * g q + f q * b') (c * g q + f q * c') :=
  .of (h.fd.mul k.fd) fun v => by simp; /-> ⊢ f q * (a' * v.1 + b' * v.2.1 + c' * v.2.2) + g q * (a * v.1 + b * v.2.1 + c * v.2.2) = (a * g q + f q * a') * v.1 + (b * g q + f q * b') * v.2.1 + (c * g q + f q * c') * v.2.2 -/ ring
lemma HG.comp {φ : ℝ → ℝ} {d : ℝ} (h : HG f q a b c) (k : HasDerivAt φ d (f q)) :
    HG (fun q => φ (f q)) q (d * a) (d * b) (d * c) :=
  .of (k.comp_hasFDerivAt q h.fd) fun v => by simp; /-> ⊢ d * (a * v.1 + b * v.2.1 + c * v.2.2) = d * a * v.1 + d * b * v.2.1 + d * c * v.2.2 -/ ring
lemma HG.div (h : HG f q a b c) (k : HG g q a' b' c') (n : g q ≠ 0) :
    HG (fun q => f q / g q) q ((a * g q - f q * a') / g q ^ 2) ((b * g q - f q * b') / g q ^ 2)
      ((c * g q - f q * c') / g q ^ 2) := by
  refine (h.mul (k.comp (hasDerivAt_inv n))).eq ?_ ?_ ?_ <;> field_simp <;> ring
end

/-- Measurable, and bounded on bounded parts of the octant. -/
@[fun_prop] def Bd (f : P → ℝ) : Prop := Measurable f ∧ ∀ R, ∃ C, ∀ q ∈ O, sm q ≤ R → |f q| ≤ C
/-- Zero far out in the octant. -/
def Cpt (f : P → ℝ) : Prop := ∃ R, ∀ q ∈ O, R < sm q → f q = 0

lemma mem_box {q : P} {R : ℝ} (hq : q ∈ O) (h : sm q ≤ R) : q ∈ Icc (0 : P) (R, R, R) := by
  obtain ⟨a, b, c⟩ := mem_O.1 hq; unfold sm at h
  --> h : q.1 + q.2.1 + q.2.2 ≤ R;  a : 0 < q.1;  b : 0 < q.2.1;  c : 0 < q.2.2
  exact ⟨⟨a.le, b.le, c.le⟩, by dsimp; linarith, by dsimp; linarith, by dsimp; /-> ⊢ q.2.2 ≤ R -/ linarith⟩

section
variable {f g : P → ℝ}
lemma Bd.cont (h : Continuous f) : Bd f := ⟨h.measurable, fun R => by
  --> ⊢ ∃ C, ∀ q ∈ O, sm q ≤ R → |f q| ≤ C
  obtain ⟨C, hC⟩ := (isCompact_Icc (a := (0 : P)) (b := (R, R, R))).exists_bound_of_continuousOn h.continuousOn
  --> C : ℝ;  hC : ∀ x ∈ Icc 0 (R, R, R), ‖f x‖ ≤ C
  exact ⟨C, fun q hq hR => hC q (mem_box hq hR)⟩⟩
lemma Bd.comp2 (hf : Bd f) (hg : Bd g) {φ : ℝ × ℝ → ℝ} (h : Continuous φ) : Bd fun q => φ (f q, g q) :=
  ⟨h.measurable.comp (hf.1.prodMk hg.1), fun R => by
    --> ⊢ ∃ C, ∀ q ∈ O, sm q ≤ R → |(fun q => φ (f q, g q)) q| ≤ C
    obtain ⟨A, hA⟩ := hf.2 R; obtain ⟨B, hB⟩ := hg.2 R
    --> A : ℝ;  hA : ∀ q ∈ O, sm q ≤ R → |f q| ≤ A;  B : ℝ;  hB : ∀ q ∈ O, sm q ≤ R → |g q| ≤ B
    obtain ⟨C, hC⟩ := ((isCompact_Icc (a := -A) (b := A)).prod (isCompact_Icc (a := -B) (b := B))).exists_bound_of_continuousOn h.continuousOn
    --> C : ℝ;  hC : ∀ x ∈ Icc (-A) A ×ˢ Icc (-B) B, ‖φ x‖ ≤ C
    exact ⟨C, fun q hq hR => hC _ ⟨abs_le.1 (hA q hq hR), abs_le.1 (hB q hq hR)⟩⟩⟩
lemma Bd.comp (hf : Bd f) {φ : ℝ → ℝ} (h : Continuous φ) : Bd fun q => φ (f q) :=
  hf.comp2 hf (φ := fun p => φ p.1) (by fun_prop)
@[fun_prop] lemma Bd.const (k : ℝ) : Bd fun _ => k := .cont continuous_const
@[fun_prop] lemma Bd.add (hf : Bd f) (hg : Bd g) : Bd fun q => f q + g q := hf.comp2 hg continuous_add
@[fun_prop] lemma Bd.sub (hf : Bd f) (hg : Bd g) : Bd fun q => f q - g q := hf.comp2 hg continuous_sub
@[fun_prop] lemma Bd.mul (hf : Bd f) (hg : Bd g) : Bd fun q => f q * g q := hf.comp2 hg continuous_mul
@[fun_prop] lemma Bd.neg (hf : Bd f) : Bd fun q => -f q := hf.comp continuous_neg
@[fun_prop] lemma Bd.pow (hf : Bd f) (n : ℕ) : Bd fun q => f q ^ n := hf.comp (continuous_pow n)
@[fun_prop] lemma Bd.div_const (hf : Bd f) (k : ℝ) : Bd fun q => f q / k := hf.comp (φ := (· / k)) (by fun_prop)
@[fun_prop] lemma Bd.wt : Bd fun q => wt q := .cont wt_cont
@[fun_prop] lemma Bd.sm : Bd fun q => sm q := .cont sm_cont
@[fun_prop] lemma Bd.vw (E) : Bd fun q => vw E q := .cont (vw_cont E)
lemma Bd.mono (hg : Bd g) (m : Measurable f) (h : ∀ q ∈ O, |f q| ≤ g q) : Bd f :=
  ⟨m, fun R => (hg.2 R).imp fun C hC q hq hR => (h q hq).trans ((le_abs_self _).trans (hC q hq hR))⟩
lemma Bd.congr (hg : Bd g) (m : Measurable f) (h : ∀ q ∈ O, f q = g q) : Bd f :=
  (hg.comp continuous_abs).mono m fun q hq => by rw [h q hq]
lemma Bd.sum {F : ℕ → P → ℝ} (h : ∀ i, Bd (F i)) (n : ℕ) : Bd fun q => ∑ i ∈ Finset.range n, F i q := by
  induction n with
  --> ⊢ Bd fun q => ∑ i ∈ Finset.range 0, F i q
  | zero => simpa using Bd.const 0
  --> ih : Bd fun q => ∑ i ∈ Finset.range n, F i q  ⊢ Bd fun q => ∑ i ∈ Finset.range (n + 1), F i q
  | succ n ih => simpa [Finset.sum_range_succ] using ih.add (h n)
lemma Cpt.mono (hg : Cpt g) (h : ∀ q ∈ O, g q = 0 → f q = 0) : Cpt f :=
  hg.imp fun R hR q hq r => h q hq (hR q hq r)
lemma Bd.int (hf : Bd f) (c : Cpt f) : IntegrableOn f O := by
  obtain ⟨R, hR⟩ := c; obtain ⟨C, hC⟩ := hf.2 R
  --> R : ℝ;  hR : ∀ q ∈ O, R < TB.sm q → f q = 0;  C : ℝ;  hC : ∀ q ∈ O, TB.sm q ≤ R → |f q| ≤ C
  refine Integrable.mono' (g := (Icc (0 : P) (R, R, R)).indicator fun _ => |C|) ?_ hf.1.aestronglyMeasurable ?_
  --> ⊢ Integrable ((Icc 0 (R, R, R)).indicator fun x => |C|) (volume.restrict O)
  · exact ((integrable_indicator_iff measurableSet_Icc).2 (continuous_const.integrableOn_Icc)).integrableOn
  --> ⊢ ∀ᵐ (a : P) ∂volume.restrict O, ‖f a‖ ≤ (Icc 0 (R, R, R)).indicator (fun x => |C|) a
  · refine ae_restrict_of_forall_mem O_meas fun q hq => ?_
    --> q : P;  hq : q ∈ O  ⊢ ‖f q‖ ≤ (Icc 0 (R, R, R)).indicator (fun x => |C|) q
    rcases le_or_gt (TB.sm q) R with h | h
    --> h : TB.sm q ≤ R
    · rw [indicator_of_mem (mem_box hq h)]; /-> ⊢ ‖f q‖ ≤ |C| -/ exact (hC q hq h).trans (le_abs_self _)
    --> h : R < TB.sm q
    · rw [hR q hq h, norm_zero]; /-> ⊢ 0 ≤ (Icc 0 (R, R, R)).indicator (fun x => |C|) q -/ exact indicator_nonneg (fun _ _ => abs_nonneg _) _
end

/-- A function `v` with its logarithmic derivatives `x ∂ₓ v` and so on, all locally bounded. -/
structure Fn where
  (v x y z : P → ℝ)
  b0 : Bd v
  b1 : Bd x
  b2 : Bd y
  b3 : Bd z
  d : ∀ q ∈ O, HG v q (x q / q.1) (y q / q.2.1) (z q / q.2.2)

namespace Fn
@[fun_prop] lemma bd0 (f : Fn) : Bd fun q => f.v q := f.b0
@[fun_prop] lemma bd1 (f : Fn) : Bd fun q => f.x q := f.b1
@[fun_prop] lemma bd2 (f : Fn) : Bd fun q => f.y q := f.b2
@[fun_prop] lemma bd3 (f : Fn) : Bd fun q => f.z q := f.b3
@[simps] def C (k : ℝ) : Fn := ⟨fun _ => k, fun _ => 0, fun _ => 0, fun _ => 0, .const _, .const _, .const _, .const _,
  fun q _ => by simpa using HG.const k⟩
@[simps] def X : Fn := ⟨fun q => q.1, fun q => q.1, fun _ => 0, fun _ => 0, .cont (by fun_prop), .cont (by fun_prop), .const _, .const _,
  fun q h => by simpa [(mem_O.1 h).1.ne'] using HG.x⟩
@[simps] def Y : Fn := ⟨fun q => q.2.1, fun _ => 0, fun q => q.2.1, fun _ => 0, .cont (by fun_prop), .const _, .cont (by fun_prop), .const _,
  fun q h => by simpa [(mem_O.1 h).2.1.ne'] using HG.y⟩
@[simps] def Z : Fn := ⟨fun q => q.2.2, fun _ => 0, fun _ => 0, fun q => q.2.2, .cont (by fun_prop), .const _, .const _, .cont (by fun_prop),
  fun q h => by simpa [(mem_O.1 h).2.2.ne'] using HG.z⟩
instance : Add Fn := ⟨fun f g => ⟨fun q => f.v q + g.v q, fun q => f.x q + g.x q, fun q => f.y q + g.y q, fun q => f.z q + g.z q,
  f.b0.add g.b0, f.b1.add g.b1, f.b2.add g.b2, f.b3.add g.b3,
  fun q h => ((f.d q h).add (g.d q h)).eq (by ring) (by ring) (by ring)⟩⟩
instance : Sub Fn := ⟨fun f g => ⟨fun q => f.v q - g.v q, fun q => f.x q - g.x q, fun q => f.y q - g.y q, fun q => f.z q - g.z q,
  f.b0.sub g.b0, f.b1.sub g.b1, f.b2.sub g.b2, f.b3.sub g.b3,
  fun q h => ((f.d q h).sub (g.d q h)).eq (by ring) (by ring) (by ring)⟩⟩
instance : Mul Fn := ⟨fun f g => ⟨fun q => f.v q * g.v q, fun q => f.x q * g.v q + f.v q * g.x q,
  fun q => f.y q * g.v q + f.v q * g.y q, fun q => f.z q * g.v q + f.v q * g.z q,
  f.b0.mul g.b0, (f.b1.mul g.b0).add (f.b0.mul g.b1), (f.b2.mul g.b0).add (f.b0.mul g.b2), (f.b3.mul g.b0).add (f.b0.mul g.b3),
  fun q h => ((f.d q h).mul (g.d q h)).eq (by ring) (by ring) (by ring)⟩⟩
section
variable (f g : Fn) (q : P)
@[simp] lemma add_v : (f + g).v q = f.v q + g.v q := rfl
@[simp] lemma add_x : (f + g).x q = f.x q + g.x q := rfl
@[simp] lemma add_y : (f + g).y q = f.y q + g.y q := rfl
@[simp] lemma add_z : (f + g).z q = f.z q + g.z q := rfl
@[simp] lemma sub_v : (f - g).v q = f.v q - g.v q := rfl
@[simp] lemma sub_x : (f - g).x q = f.x q - g.x q := rfl
@[simp] lemma sub_y : (f - g).y q = f.y q - g.y q := rfl
@[simp] lemma sub_z : (f - g).z q = f.z q - g.z q := rfl
@[simp] lemma mul_v : (f * g).v q = f.v q * g.v q := rfl
@[simp] lemma mul_x : (f * g).x q = f.x q * g.v q + f.v q * g.x q := rfl
@[simp] lemma mul_y : (f * g).y q = f.y q * g.v q + f.v q * g.y q := rfl
@[simp] lemma mul_z : (f * g).z q = f.z q * g.v q + f.v q * g.z q := rfl
end
@[simps] def sum (n : ℕ) (F : ℕ → Fn) : Fn :=
  ⟨fun q => ∑ i ∈ Finset.range n, (F i).v q, fun q => ∑ i ∈ Finset.range n, (F i).x q,
   fun q => ∑ i ∈ Finset.range n, (F i).y q, fun q => ∑ i ∈ Finset.range n, (F i).z q,
   .sum (fun i => (F i).b0) n, .sum (fun i => (F i).b1) n, .sum (fun i => (F i).b2) n, .sum (fun i => (F i).b3) n,
   fun q h => by
    --> ⊢ HG (fun q => ∑ i ∈ Finset.range n, (F i).v q) q ((∑ i ∈ Finset.range n, (F i).x q) / q.1) ((∑ i ∈ Finset.range n, (F i).y q) / q.2.1) ((∑ i ∈ Finset.range n, (F i).z q) / q.2.2)
    induction n with
    --> ⊢ HG (fun q => ∑ i ∈ Finset.range 0, (F i).v q) q ((∑ i ∈ Finset.range 0, (F i).x q) / q.1) ((∑ i ∈ Finset.range 0, (F i).y q) / q.2.1) ((∑ i ∈ Finset.range 0, (F i).z q) / q.2.2)
    | zero => simpa using HG.const 0
    --> ih : HG (fun q => ∑ i ∈ Finset.range n, (F i).v q) q ((∑ i ∈ Finset.range n, (F i).x q) / q.1) ((∑ i ∈ Finset.range n, (F i).y q) / q.2.1) ((∑ i ∈ Finset.range n, (F i).z q) / q.2.2)
    --> ⊢ HG (fun q => ∑ i ∈ Finset.range (n + 1), (F i).v q) q ((∑ i ∈ Finset.range (n + 1), (F i).x q) / q.1) ((∑ i ∈ Finset.range (n + 1), (F i).y q) / q.2.1) ((∑ i ∈ Finset.range (n + 1), (F i).z q) / q.2.2)
    | succ n ih => simpa [Finset.sum_range_succ, add_div] using ih.add ((F n).d q h)⟩
@[simps] def comp (f : Fn) (φ φ' : ℝ → ℝ) (b : Bd fun q => φ (f.v q)) (b' : Bd fun q => φ' (f.v q))
    (h : ∀ q ∈ O, HasDerivAt φ (φ' (f.v q)) (f.v q)) : Fn :=
  ⟨fun q => φ (f.v q), fun q => φ' (f.v q) * f.x q, fun q => φ' (f.v q) * f.y q, fun q => φ' (f.v q) * f.z q,
   b, b'.mul f.b1, b'.mul f.b2, b'.mul f.b3, fun q hq => ((f.d q hq).comp (h q hq)).eq (by ring) (by ring) (by ring)⟩
lemma bd_inv (f : Fn) (h : ∀ q ∈ O, 1 ≤ f.v q) : Bd fun q => (f.v q)⁻¹ :=
  (Bd.const 1).mono f.b0.1.inv fun q hq => by
    --> ⊢ |(f.v q)⁻¹| ≤ 1
    rw [abs_inv]; /-> ⊢ |f.v q|⁻¹ ≤ 1 -/ exact inv_le_one_of_one_le₀ ((h q hq).trans (le_abs_self _))
def inv (f : Fn) (h : ∀ q ∈ O, 1 ≤ f.v q) : Fn :=
  f.comp (·⁻¹) (fun t => -(t⁻¹ ^ 2)) (f.bd_inv h) ((f.bd_inv h).pow 2).neg fun q hq => by
    --> ⊢ HasDerivAt (fun x => x⁻¹) (-(f.v q)⁻¹ ^ 2) (f.v q)
    simpa using hasDerivAt_inv (x := f.v q) (by linarith [h q hq])

lemma cpt {f : Fn} (c : Cpt f.v) {g : P → ℝ}
    (h : ∀ q ∈ O, f.v q = 0 → f.x q = 0 → f.y q = 0 → f.z q = 0 → g q = 0) : Cpt g := by
  obtain ⟨R, hR⟩ := c
  --> R : ℝ;  hR : ∀ q ∈ O, R < sm q → f.v q = 0
  refine ⟨R, fun q hq r => ?_⟩
  --> q : P;  hq : q ∈ O;  r : R < sm q  ⊢ g q = 0
  have e : f.v =ᶠ[𝓝 q] fun _ => 0 := by
    filter_upwards [O_open.mem_nhds hq, (isOpen_lt continuous_const sm_cont).mem_nhds r] with p a b using hR p a b
  --> e : f.v =ᶠ[𝓝 q] fun x => 0
  have := (f.d q hq).unique ((HG.const 0).fd.congr_of_eventuallyEq e)
  --> this : f.x q / q.1 = 0 ∧ f.y q / q.2.1 = 0 ∧ f.z q / q.2.2 = 0
  obtain ⟨a, b, c⟩ := mem_O.1 hq
  --> a : 0 < q.1;  b : 0 < q.2.1;  c : 0 < q.2.2
  simp only [div_eq_zero_iff, a.ne', b.ne', c.ne', or_false] at this
  --> this : f.x q = 0 ∧ f.y q = 0 ∧ f.z q = 0
  exact h q hq (hR q hq r) this.1 this.2.1 this.2.2
end Fn

macro "fn_simp" "[" l:Lean.Parser.Tactic.simpLemma,* "]" : tactic => `(tactic| simp only [Fn.add_v, Fn.add_x, Fn.add_y, Fn.add_z,
  Fn.sub_v, Fn.sub_x, Fn.sub_y, Fn.sub_z, Fn.mul_v, Fn.mul_x, Fn.mul_y, Fn.mul_z, Fn.C_v, Fn.C_x, Fn.C_y, Fn.C_z,
  Fn.X_v, Fn.X_x, Fn.X_y, Fn.X_z, Fn.Y_v, Fn.Y_x, Fn.Y_y, Fn.Y_z, Fn.Z_v, Fn.Z_x, Fn.Z_y, Fn.Z_z,
  Fn.inv, Fn.comp_v, Fn.comp_x, Fn.comp_y, Fn.comp_z, Fn.sum_v, Fn.sum_x, Fn.sum_y, Fn.sum_z,
  zero_mul, mul_zero, add_zero, zero_add, sub_zero, $l,*])

abbrev ν : Measure ℝ := volume.restrict (Ioi 0)
lemma vol_O : (volume : Measure P).restrict O = ν.prod (ν.prod ν) := by
  rw [Measure.prod_restrict, Measure.prod_restrict]; /-> ⊢ volume.restrict O = (volume.prod (volume.prod volume)).restrict (Ioi 0 ×ˢ Ioi 0 ×ˢ Ioi 0) -/ rfl

section
variable {α β : Type} [MeasurableSpace α] [MeasurableSpace β] {m : Measure α} {n : Measure β} [SFinite m] [SFinite n]
lemma nn_left {H : α × β → ℝ} (h : ∀ᵐ a ∂m, 0 ≤ ∫ b, H (a, b) ∂n) : 0 ≤ ∫ p, H p ∂m.prod n := by
  by_cases i : Integrable H (m.prod n)
  --> i : Integrable H (m.prod n)
  · rw [integral_prod _ i]; /-> ⊢ 0 ≤ ∫ (x : α), ∫ (y : β), H (x, y) ∂n ∂m -/ exact integral_nonneg_of_ae h
  --> i : ¬Integrable H (m.prod n)
  · rw [integral_undef i]
lemma nn_right {H : α × β → ℝ} (h : ∀ᵐ b ∂n, 0 ≤ ∫ a, H (a, b) ∂m) : 0 ≤ ∫ p, H p ∂m.prod n := by
  rw [← integral_prod_swap]; /-> ⊢ 0 ≤ ∫ (z : β × α), H z.swap ∂n.prod m -/ exact nn_left h
end
lemma ae_ν {p : ℝ → Prop} (h : ∀ x, 0 < x → p x) : ∀ᵐ x ∂ν, p x := ae_restrict_of_forall_mem measurableSet_Ioi h
lemma slice1 {H : P → ℝ} (h : ∀ y z, 0 < y → 0 < z → 0 ≤ ∫ x in Ioi 0, H (x, y, z)) : 0 ≤ ∫ q in O, H q := by
  rw [vol_O]; apply nn_right; rw [Measure.prod_restrict]
  --> ⊢ ∀ᵐ (b : ℝ × ℝ) ∂(volume.prod volume).restrict (Ioi 0 ×ˢ Ioi 0), 0 ≤ ∫ (a : ℝ), H (a, b) ∂ν
  exact ae_restrict_of_forall_mem (measurableSet_Ioi.prod measurableSet_Ioi) fun p hp => h _ _ hp.1 hp.2
lemma slice2 {H : P → ℝ} (h : ∀ x z, 0 < x → 0 < z → 0 ≤ ∫ y in Ioi 0, H (x, y, z)) : 0 ≤ ∫ q in O, H q := by
  rw [vol_O]; /-> ⊢ 0 ≤ ∫ (q : P), H q ∂ν.prod (ν.prod ν) -/ exact nn_left (ae_ν fun x hx => nn_right (ae_ν fun z hz => h x z hx hz))
lemma slice3 {H : P → ℝ} (h : ∀ x y, 0 < x → 0 < y → 0 ≤ ∫ z in Ioi 0, H (x, y, z)) : 0 ≤ ∫ q in O, H q := by
  rw [vol_O]; exact nn_left (ae_ν fun x hx => nn_left (ae_ν fun z hz => h x z hx hz))

section
variable {f : P → ℝ} {x y z a b c : ℝ}
lemma HG.dx (h : HG f (x, y, z) a b c) : HasDerivAt (fun t => f (t, y, z)) a x :=
  (h.fd.comp_hasDerivAt x ((hasDerivAt_id' x).prodMk (hasDerivAt_const x (y, z)))).congr_deriv (by simp)
lemma HG.dy (h : HG f (x, y, z) a b c) : HasDerivAt (fun t => f (x, t, z)) b y :=
  (h.fd.comp_hasDerivAt y ((hasDerivAt_const y x).prodMk ((hasDerivAt_id' y).prodMk (hasDerivAt_const y z)))).congr_deriv (by simp)
lemma HG.dz (h : HG f (x, y, z) a b c) : HasDerivAt (fun t => f (x, y, t)) c z :=
  (h.fd.comp_hasDerivAt z ((hasDerivAt_const z x).prodMk ((hasDerivAt_const z y).prodMk (hasDerivAt_id' z)))).congr_deriv (by simp)
end

lemma ibp1 {f g : ℝ → ℝ} (d : ∀ x, 0 < x → HasDerivAt f (g x / x) x) (b : ∃ C, ∀ x, 0 < x → x ≤ 1 → |f x| ≤ C)
    (c : ∃ R, ∀ x, 0 < x → R < x → f x = 0) : ∫ x in Ioi 0, (f x + g x) = 0 := by
  by_cases i : IntegrableOn (fun x => f x + g x) (Ioi 0); swap
  --> i : ¬IntegrableOn (fun x => f x + g x) (Ioi 0) volume
  · exact integral_undef i
  --> i : IntegrableOn (fun x => f x + g x) (Ioi 0) volume
  obtain ⟨C, hC⟩ := b; obtain ⟨R, hR⟩ := c
  --> C : ℝ;  hC : ∀ (x : ℝ), 0 < x → x ≤ 1 → |f x| ≤ C;  R : ℝ;  hR : ∀ (x : ℝ), 0 < x → R < x → f x = 0
  rw [integral_Ioi_of_hasDerivAt_of_tendsto (f := fun x => x * f x) (m := 0) _ _ i]
  --> ⊢ 0 - 0 * f 0 = 0
  · simp
  --> ⊢ Tendsto (fun x => x * f x) atTop (𝓝 0)
  · refine tendsto_const_nhds.congr' ?_
    --> ⊢ (fun x => 0) =ᶠ[atTop] fun x => x * f x
    filter_upwards [eventually_gt_atTop 0, eventually_gt_atTop R] with x a b
    --> x : ℝ;  a : 0 < x;  b : R < x  ⊢ 0 = x * f x
    simp [hR x a b]
  --> ⊢ ContinuousWithinAt (fun x => x * f x) (Ici 0) 0
  · rw [← continuousWithinAt_Ioi_iff_Ici, ContinuousWithinAt, zero_mul]
    --> ⊢ Tendsto (fun x => x * f x) (𝓝[>] 0) (𝓝 0)
    refine (tendsto_id.mono_left nhdsWithin_le_nhds).zero_mul_isBoundedUnder_le ⟨C, ?_⟩
    --> ⊢ ∀ᶠ (x : ℝ) in map ((fun x => ‖x‖) ∘ f) (𝓝[Ioi 0] 0), (fun x1 x2 => x1 ≤ x2) x C
    rw [eventually_map]
    --> ⊢ ∀ᶠ (a : ℝ) in 𝓝[Ioi 0] 0, (fun x1 x2 => x1 ≤ x2) (((fun x => ‖x‖) ∘ f) a) C
    filter_upwards [Ioo_mem_nhdsGT zero_lt_one] with x hx using hC x hx.1 hx.2.le
  --> ⊢ ∀ x ∈ Ioi 0, HasDerivAt (fun x => x * f x) (f x + g x) x
  · intro x (hx : 0 < x)
    --> x : ℝ;  hx : 0 < x
    exact ((hasDerivAt_id' x).mul (d x hx)).congr_deriv (by field_simp)

lemma zero_of {H : P → ℝ} (h : ∀ s : ℝ, 0 ≤ ∫ q in O, s * H q) : ∫ q in O, H q = 0 := by
  have a := h 1; have b := h (-1); rw [integral_const_mul] at a b; /-> a : 0 ≤ 1 * ∫ (a : P) in O, H a;  b : 0 ≤ -1 * ∫ (a : P) in O, H a -/ linarith

lemma Fn.ibp (f : Fn) (c : Cpt f.v) :
    ∫ q in O, (f.v q + f.x q) = 0 ∧ ∫ q in O, (f.v q + f.y q) = 0 ∧ ∫ q in O, (f.v q + f.z q) = 0 := by
  refine ⟨zero_of fun s => slice1 fun a b ha hb => ?_, zero_of fun s => slice2 fun a b ha hb => ?_,
    zero_of fun s => slice3 fun a b ha hb => ?_⟩
  --> s a b : ℝ;  ha : 0 < a;  hb : 0 < b  ⊢ 0 ≤ ∫ (x : ℝ) in Ioi 0, s * (f.v (x, a, b) + f.x (x, a, b))
  · rw [integral_const_mul, ibp1 (fun t ht => (f.d (t, a, b) ⟨ht, ha, hb⟩).dx)
      ((f.b0.2 (1 + a + b)).imp fun C h t ht l => h _ ⟨ht, ha, hb⟩ (by simp only [sm]; /-> C : ℝ;  h : ∀ q ∈ O, sm q ≤ 1 + a + b → |f.v q| ≤ C;  t : ℝ;  ht : 0 < t;  l : t ≤ 1  ⊢ t + a + b ≤ 1 + a + b -/ linarith))
      (c.imp fun C h t ht l => h _ ⟨ht, ha, hb⟩ (by simp only [sm]; linarith)), mul_zero]
  --> s a b : ℝ;  ha : 0 < a;  hb : 0 < b  ⊢ 0 ≤ ∫ (y : ℝ) in Ioi 0, s * (f.v (a, y, b) + f.y (a, y, b))
  · rw [integral_const_mul, ibp1 (fun t ht => (f.d (a, t, b) ⟨ha, ht, hb⟩).dy)
      ((f.b0.2 (1 + a + b)).imp fun C h t ht l => h _ ⟨ha, ht, hb⟩ (by simp only [sm]; /-> C : ℝ;  h : ∀ q ∈ O, sm q ≤ 1 + a + b → |f.v q| ≤ C;  t : ℝ;  ht : 0 < t;  l : t ≤ 1  ⊢ a + t + b ≤ 1 + a + b -/ linarith))
      (c.imp fun C h t ht l => h _ ⟨ha, ht, hb⟩ (by simp only [sm]; linarith)), mul_zero]
  --> s a b : ℝ;  ha : 0 < a;  hb : 0 < b  ⊢ 0 ≤ ∫ (z : ℝ) in Ioi 0, s * (f.v (a, b, z) + f.z (a, b, z))
  · rw [integral_const_mul, ibp1 (fun t ht => (f.d (a, b, t) ⟨ha, hb, ht⟩).dz)
      ((f.b0.2 (1 + a + b)).imp fun C h t ht l => h _ ⟨ha, hb, ht⟩ (by simp only [sm]; /-> C : ℝ;  h : ∀ q ∈ O, sm q ≤ 1 + a + b → |f.v q| ≤ C;  t : ℝ;  ht : 0 < t;  l : t ≤ 1  ⊢ a + b + t ≤ 1 + a + b -/ linarith))
      (c.imp fun C h t ht l => h _ ⟨ha, hb, ht⟩ (by simp only [sm]; linarith)), mul_zero]

/-- `f` is integrable on the octant, with integral `I`. -/
def HI (f : P → ℝ) (I : ℝ) : Prop := IntegrableOn f O ∧ ∫ q in O, f q = I
section
variable {f g : P → ℝ} {I J : ℝ}
lemma HI.of (h : IntegrableOn f O) : HI f (∫ q in O, f q) := ⟨h, rfl⟩
lemma HI.add (h : HI f I) (k : HI g J) : HI (fun q => f q + g q) (I + J) :=
  ⟨h.1.add k.1, by rw [integral_add h.1 k.1, h.2, k.2]⟩
lemma HI.sub (h : HI f I) (k : HI g J) : HI (fun q => f q - g q) (I - J) :=
  ⟨h.1.sub k.1, by rw [integral_sub h.1 k.1, h.2, k.2]⟩
lemma HI.mul (h : HI f I) (c : ℝ) : HI (fun q => c * f q) (c * I) := ⟨h.1.const_mul c, by rw [integral_const_mul, h.2]⟩
lemma HI.congr (h : HI f I) (e : ∀ q ∈ O, f q = g q) (k : I = J) : HI g J :=
  ⟨h.1.congr_fun e O_meas, by rw [← setIntegral_congr_fun O_meas e, h.2, k]⟩
lemma HI.le (h : HI f I) (k : HI g J) (e : ∀ q ∈ O, f q ≤ g q) : I ≤ J := by
  rw [← h.2, ← k.2]; /-> ⊢ ∫ (q : P) in O, f q ≤ ∫ (q : P) in O, g q -/ exact setIntegral_mono_on h.1 k.1 O_meas e
lemma HI.sum {n : ℕ} {F : ℕ → P → ℝ} {I : ℕ → ℝ} (h : ∀ i < n, HI (F i) (I i)) :
    HI (fun q => ∑ i ∈ Finset.range n, F i q) (∑ i ∈ Finset.range n, I i) := by
  induction n with
  --> h : ∀ i < 0, HI (F i) (I i)  ⊢ HI (fun q => ∑ i ∈ Finset.range 0, F i q) (∑ i ∈ Finset.range 0, I i)
  | zero => simp [HI]
  --> ih : (∀ i < n, HI (F i) (I i)) → HI (fun q => ∑ i ∈ Finset.range n, F i q) (∑ i ∈ Finset.range n, I i)
  --> h : ∀ i < n + 1, HI (F i) (I i)
  --> ⊢ HI (fun q => ∑ i ∈ Finset.range (n + 1), F i q) (∑ i ∈ Finset.range (n + 1), I i)
  | succ n ih => simpa [Finset.sum_range_succ] using (ih fun i hi => h i (by omega)).add (h n (by omega))
end

def TT (μ : P) (f g : Fn) (q : P) : ℝ :=
  T μ q (f.x q / q.1) (f.y q / q.2.1) (f.z q / q.2.2) (g.x q / q.1) (g.y q / q.2.1) (g.z q / q.2.2)
lemma TT_meas (μ : P) (f g : Fn) : Measurable (TT μ f g) := by
  have := f.b1.1; have := f.b2.1; have := f.b3.1; have := g.b1.1; have := g.b2.1; have := g.b3.1
  --> this✝⁴ : Measurable f.x;  this✝³ : Measurable f.y;  this✝² : Measurable f.z;  this✝¹ : Measurable g.x
  --> this✝ : Measurable g.y;  this : Measurable g.z
  unfold TT T sm; fun_prop

/-- `K` is `wt` times the kinetic operator on `ψ`. -/
def Green (μ : P) (ψ : Fn) (K : P → ℝ) : Prop :=
  ∀ u : Fn, Bd (TT μ u ψ) ∧ (Cpt u.v → HI (fun q => TT μ u ψ q - u.v q * K q) 0)

lemma green {μ : P} {ψ : Fn} {K : P → ℝ} (F G H : Fn)
    (e : ∀ q ∈ O, ∀ a b c, T μ q a b c (ψ.x q / q.1) (ψ.y q / q.2.1) (ψ.z q / q.2.2)
      = a * q.1 * F.v q + b * q.2.1 * G.v q + c * q.2.2 * H.v q)
    (k : ∀ q ∈ O, K q = -(F.v q + F.x q + G.v q + G.y q + H.v q + H.z q)) : Green μ ψ K := by
  intro u
  --> u : Fn  ⊢ Bd (TT μ u ψ) ∧ (Cpt u.v → HI (fun q => TT μ u ψ q - u.v q * K q) 0)
  have e' : ∀ q ∈ O, TT μ u ψ q = u.x q * F.v q + u.y q * G.v q + u.z q * H.v q := fun q hq => by
    --> q : P;  hq : q ∈ O  ⊢ TT μ u ψ q = u.x q * F.v q + u.y q * G.v q + u.z q * H.v q
    obtain ⟨a, b, c⟩ := mem_O.1 hq
    --> a : 0 < q.1;  b : 0 < q.2.1;  c : 0 < q.2.2
    rw [TT, e q hq]; /-> ⊢ u.x q / q.1 * q.1 * F.v q + u.y q / q.2.1 * q.2.1 * G.v q + u.z q / q.2.2 * q.2.2 * H.v q = … -/ field_simp
  refine ⟨Bd.congr (((u.b1.mul F.b0).add (u.b2.mul G.b0)).add (u.b3.mul H.b0)) (TT_meas ..) e', fun c => ?_⟩
  --> c : Cpt u.v  ⊢ HI (fun q => TT μ u ψ q - u.v q * K q) 0
  have cc (A : Fn) : Cpt (u * A).v := c.mono fun q _ h => by simp [h]
  have h1 : HI _ _ := ⟨((u * F).b0.add (u * F).b1).int (Fn.cpt (cc F) fun q _ a b c d => by linarith), ((u * F).ibp (cc F)).1⟩
  --> h1 : HI (fun q => (u * F).v q + (u * F).x q) 0
  have h2 : HI _ _ := ⟨((u * G).b0.add (u * G).b2).int (Fn.cpt (cc G) fun q _ a b c d => by linarith), ((u * G).ibp (cc G)).2.1⟩
  --> h2 : HI (fun q => (u * G).v q + (u * G).y q) 0
  have h3 : HI _ _ := ⟨((u * H).b0.add (u * H).b3).int (Fn.cpt (cc H) fun q _ a b c d => by linarith), ((u * H).ibp (cc H)).2.2⟩
  --> h3 : HI (fun q => (u * H).v q + (u * H).z q) 0
  refine ((h1.add h2).add h3).congr (fun q hq => ?_) (by simp)
  --> q : P;  hq : q ∈ O
  --> ⊢ (u * F).v q + (u * F).x q + ((u * G).v q + (u * G).y q) + ((u * H).v q + (u * H).z q) = TT μ u ψ q - u.v q * K q
  rw [e' q hq, k q hq]; fn_simp []; /-> ⊢ u.v q * F.v q + (u.x q * F.v q + u.v q * F.x q) + (u.v q * G.v q + (u.y q * G.v q + u.v q * G.y q)) + (u.v q * H.v q + (u.z q * H.v q + u.v q * H.z q)) = u.x q * F.v q + u.y q * G.v q + u.z q * H.v q - u.v q * -(F.v q + F.x q + G.v q + G.y q + H.v q + H.z q) -/ ring

/-- The test functions. -/
def Adm (μ : P) (u : Fn) : Prop := Cpt u.v ∧ Bd (TT μ u u)
/-- The quadratic form of `H - E`. -/
def Q (μ : P) (E : ℝ) (u : Fn) : ℝ := ∫ q in O, (TT μ u u q + vw E q * u.v q ^ 2)
lemma Adm.hi {μ : P} {u : Fn} (h : Adm μ u) (E : ℝ) : HI (fun q => TT μ u u q + vw E q * u.v q ^ 2) (Q μ E u) :=
  .of ((h.2.add ((Bd.vw E).mul (u.b0.pow 2))).int (Fn.cpt h.1 fun q _ a b c d => by simp [TT, T, a, b, c, d]))

/-- `H - β` is nonnegative on a hyperplane. -/
def Gap (μ : P) (β : ℝ) : Prop := ∃ g, Bd g ∧ ∀ u, Adm μ u → ∫ q in O, g q * u.v q = 0 → 0 ≤ Q μ β u

/-- Temple's inequality. -/
theorem temple {μ : P} {β E lo N e V : ℝ} {ψ : Fn} {K D : P → ℝ} (gap : Gap μ β) (gr : Green μ ψ K) (cψ : Cpt ψ.v)
    (hN : HI (fun q => wt q * ψ.v q ^ 2) N) (he : HI (fun q => ψ.v q * (K q + vw E q * ψ.v q)) e)
    (hV : HI D V) (hD : ∀ q ∈ O, (K q + vw E q * ψ.v q) ^ 2 ≤ wt q * D q)
    (h0 : lo < β) (h1 : e + (E - β) * N < 0)
    (h2 : V + 2 * (E - β) * e + (E - β) ^ 2 * N + (β - lo) * (e + (E - β) * N) ≤ 0)
    (u : Fn) (hu : Adm μ u) : 0 ≤ Q μ lo u := by
  obtain ⟨g, bg, hg⟩ := gap
  --> g : P → ℝ;  bg : Bd g;  hg : ∀ (u : Fn), Adm μ u → ∫ (q : P) in O, g q * u.v q = 0 → 0 ≤ Q μ β u
  have aψ : Adm μ ψ := ⟨cψ, (gr ψ).1⟩
  have qψ : Q μ β ψ = e + (E - β) * N :=
    (((((gr ψ).2 cψ).add he).add (hN.mul (E - β))).congr (fun q _ => by unfold vw; ring) (by ring)).2
  have ig (f : Fn) (c : Cpt f.v) := HI.of ((bg.mul f.b0).int (c.mono fun q _ h => by simp [h]))
  --> ig : ∀ (f : Fn), Cpt f.v → HI (fun q => g q * f.v q) (∫ (q : P) in O, g q * f.v q)
  have l0 : ∫ q in O, g q * ψ.v q ≠ 0 := fun h => by linarith [hg ψ aψ h]
  obtain ⟨c, hc⟩ : ∃ c, (∫ q in O, g q * u.v q) + c * ∫ q in O, g q * ψ.v q = 0 :=
    ⟨-(∫ q in O, g q * u.v q) / ∫ q in O, g q * ψ.v q, by field_simp; /-> ⊢ (∫ (q : P) in O, g q * u.v q) * (1 + -1) = 0 -/ ring⟩
  have tt (q) : TT μ (u + .C c * ψ) (u + .C c * ψ) q = TT μ u u q + 2 * c * TT μ u ψ q + c ^ 2 * TT μ ψ ψ q := by
    fn_simp [TT, T]; ring
  have av : Adm μ (u + .C c * ψ) := by
    constructor
    --> ⊢ Cpt (u + Fn.C c * ψ).v
    · obtain ⟨R, hR⟩ := hu.1; obtain ⟨S, hS⟩ := cψ
      --> R : ℝ;  hR : ∀ q ∈ O, R < sm q → u.v q = 0;  S : ℝ;  hS : ∀ q ∈ O, S < sm q → ψ.v q = 0
      exact ⟨max R S, fun q hq h => by simp [hR q hq (max_lt_iff.1 h).1, hS q hq (max_lt_iff.1 h).2]⟩
    --> ⊢ Bd (TT μ (u + Fn.C c * ψ) (u + Fn.C c * ψ))
    · exact Bd.congr ((hu.2.add ((Bd.const _).mul (gr u).1)).add ((Bd.const _).mul aψ.2)) (TT_meas ..) fun q _ => tt q
  have pos := hg _ av (((ig u hu.1).add ((ig ψ cψ).mul c)).congr (fun q _ => by fn_simp []; ring) hc).2
  --> pos : 0 ≤ Q μ β (u + Fn.C c * ψ)
  have key := (((((av.hi β).sub (((gr u).2 hu.1).mul (2 * c))).sub ((aψ.hi β).mul (c ^ 2))).sub (hu.hi lo)).mul (β - lo)).le
    (((hV.add (he.mul (2 * (E - β)))).add (hN.mul ((E - β) ^ 2))).mul (c ^ 2)) (fun q hq => by
      --> q : P;  hq : q ∈ O
      --> ⊢ (β - lo) * (TT μ (u + Fn.C c * ψ) (u + Fn.C c * ψ) q + vw β q * (u + Fn.C c * ψ).v q ^ 2 - 2 * c * (TT μ u ψ q - u.v q * K q) - c ^ 2 * (TT μ ψ ψ q + vw β q * ψ.v q ^ 2) - (TT μ u u q + vw lo q * u.v q ^ 2)) ≤ c ^ 2 * (D q + 2 * (E - β) * (ψ.v q * (K q + vw E q * ψ.v q)) + (E - β) ^ 2 * (wt q * ψ.v q ^ 2))
      refine le_of_mul_le_mul_left ?_ (wt_pos hq)
      --> ⊢ wt q * ((β - lo) * …) ≤ wt q * (c ^ 2 * …)
      have a := mul_le_mul_of_nonneg_left (hD q hq) (sq_nonneg c)
      --> a : c ^ 2 * (K q + vw E q * ψ.v q) ^ 2 ≤ c ^ 2 * (wt q * D q)
      have b := sq_nonneg ((β - lo) * wt q * u.v q - c * (K q + vw β q * ψ.v q))
      --> b : 0 ≤ ((β - lo) * wt q * u.v q - c * (K q + vw β q * ψ.v q)) ^ 2
      have v (t) : vw t q = vw 0 q - t * wt q := by unfold vw; /-> ⊢ (q.1 + q.2.2) * (q.2.1 + q.2.2) - (q.1 + q.2.1) * (q.1 + q.2.1 + 2 * q.2.2) - t * wt q = (q.1 + q.2.2) * (q.2.1 + q.2.2) - (q.1 + q.2.1) * (q.1 + q.2.1 + 2 * q.2.2) - 0 * wt q - t * wt q -/ ring
      rw [tt, v lo, v β, v E]; rw [v E] at a; rw [v β] at b; fn_simp []; linarith)
  --> key : (β - lo) * (Q μ β (u + Fn.C c * ψ) - 2 * c * 0 - c ^ 2 * Q μ β ψ - Q μ lo u) ≤ c ^ 2 * (V + 2 * (E - β) * e + (E - β) ^ 2 * N)
  rw [qψ] at key
  --> key : (β - lo) * (Q μ β (u + Fn.C c * ψ) - 2 * c * 0 - c ^ 2 * (e + (E - β) * N) - Q μ lo u) ≤ …
  have a := mul_le_mul_of_nonneg_left h2 (sq_nonneg c)
  --> a : c ^ 2 * (V + 2 * (E - β) * e + (E - β) ^ 2 * N + (β - lo) * (e + (E - β) * N)) ≤ c ^ 2 * 0
  have b := mul_nonneg (sub_pos.2 h0).le pos
  --> b : 0 ≤ (β - lo) * Q μ β (u + Fn.C c * ψ)
  exact nonneg_of_mul_nonneg_right (by linarith) (sub_pos.2 h0)

end TB
end

/-! ## A spectral gap from a supersolution and a product Poincaré inequality -/
noncomputable section
namespace TB
open Set Filter Topology

section
variable {α β γ : Type} [MeasurableSpace α] [MeasurableSpace β] [MeasurableSpace γ]
  (m : Measure α) (n : Measure β) (k : Measure γ) [IsProbabilityMeasure m] [IsProbabilityMeasure n] [IsProbabilityMeasure k]

def BM (f : α → ℝ) : Prop := Measurable f ∧ ∃ C, ∀ x, |f x| ≤ C
lemma BM.sub {f g : α → ℝ} (a : BM f) (b : BM g) : BM fun x => f x - g x := by
  obtain ⟨A, hA⟩ := a.2; obtain ⟨B, hB⟩ := b.2
  exact ⟨a.1.sub b.1, A + B, fun x => (abs_sub _ _).trans (add_le_add (hA x) (hB x))⟩
lemma BM.sq {f : α → ℝ} (a : BM f) : BM fun x => f x ^ 2 := by
  obtain ⟨A, hA⟩ := a.2
  exact ⟨a.1.pow_const 2, A ^ 2, fun x => by rw [abs_pow]; exact pow_le_pow_left₀ (abs_nonneg _) (hA x) 2⟩
lemma BM.comp {f : α → ℝ} (a : BM f) (g : β → α) (h : Measurable g) : BM fun x => f (g x) :=
  ⟨a.1.comp h, a.2.imp fun _ h x => h _⟩
lemma BM.int {f : α → ℝ} (a : BM f) : Integrable f m := by
  obtain ⟨A, hA⟩ := a.2
  exact (integrable_const A).mono' a.1.aestronglyMeasurable (.of_forall hA)
lemma BM.avg {f : α × β → ℝ} (a : BM f) : BM fun y => ∫ x, f (x, y) ∂m := by
  obtain ⟨A, hA⟩ := a.2
  --> A : ℝ;  hA : ∀ (x : α × β), |f x| ≤ A
  refine ⟨a.1.stronglyMeasurable.integral_prod_left'.measurable, A, fun y => ?_⟩
  --> y : β  ⊢ |(fun y => ∫ (x : α), f (x, y) ∂m) y| ≤ A
  simpa using norm_integral_le_of_norm_le_const (μ := m) (f := fun x => f (x, y)) (.of_forall fun x => hA _)

lemma var_id {f : α → ℝ} (a : BM f) (c : ℝ) : ∫ x, (f x - c) ^ 2 ∂m = ∫ x, f x ^ 2 ∂m - 2 * c * ∫ x, f x ∂m + c ^ 2 := by
  have : ∀ x, (f x - c) ^ 2 = f x ^ 2 - 2 * c * f x + c ^ 2 := fun x => by ring
  simp only [this]
  --> ⊢ ∫ (x : α), f x ^ 2 - 2 * c * f x + c ^ 2 ∂m = ∫ (x : α), f x ^ 2 ∂m - 2 * c * ∫ (x : α), f x ∂m + c ^ 2
  rw [integral_add, integral_sub, integral_const_mul]
  --> ⊢ ∫ (a : α), f a ^ 2 ∂m - 2 * c * ∫ (a : α), f a ∂m + ∫ (a : α), c ^ 2 ∂m = …
  · simp
  --> ⊢ Integrable (fun a => f a ^ 2) m
  exacts [a.sq.int m, (a.int m).const_mul _, (a.sq.int m).sub ((a.int m).const_mul _), integrable_const _]

lemma avg_split {f : α × β → ℝ} {g : β → ℝ} (a : BM f) (b : BM g) :
    ∫ p, f p ^ 2 ∂m.prod n ≤ ∫ p, (f p - g p.2) ^ 2 ∂m.prod n + ∫ y, (∫ x, f (x, y) ∂m) ^ 2 ∂n := by
  have c := (a.sub (b.comp (Prod.snd : α × β → β) measurable_snd)).sq
  --> c : BM fun x => (f x - g x.2) ^ 2
  rw [integral_prod_symm _ (a.sq.int _), integral_prod_symm _ (c.int _), ← integral_add ((c.avg m).int n) ((a.avg m).sq.int n)]
  --> ⊢ ∫ (y : β), ∫ (x : α), f (x, y) ^ 2 ∂m ∂n ≤ ∫ (a : β), ∫ (x : α), (f (x, a) - g (x, a).2) ^ 2 ∂m + (∫ (x : α), f (x, a) ∂m) ^ 2 ∂n
  refine integral_mono ((a.sq.avg m).int n) (((c.avg m).int n).add ((a.avg m).sq.int n)) fun y => ?_
  --> y : β
  --> ⊢ ∫ (x : α), f (x, y) ^ 2 ∂m ≤ ∫ (x : α), (f (x, y) - g (x, y).2) ^ 2 ∂m + (∫ (x : α), f (x, y) ∂m) ^ 2
  dsimp only
  --> ⊢ ∫ (x : α), f (x, y) ^ 2 ∂m ≤ ∫ (x : α), (f (x, y) - g y) ^ 2 ∂m + (∫ (x : α), f (x, y) ∂m) ^ 2
  rw [var_id m (a.comp (fun x => (x, y)) (by fun_prop))]
  --> ⊢ ∫ (x : α), f (x, y) ^ 2 ∂m ≤ ∫ (x : α), f (x, y) ^ 2 ∂m - 2 * g y * ∫ (x : α), f (x, y) ∂m + g y ^ 2 + (∫ (x : α), f (x, y) ∂m) ^ 2
  nlinarith [sq_nonneg (g y - ∫ x, f (x, y) ∂m)]

lemma avg_jensen {f g : α × β → ℝ} (a : BM f) (b : BM g) :
    ∫ y, (∫ x, f (x, y) ∂m - ∫ x, g (x, y) ∂m) ^ 2 ∂n ≤ ∫ p, (f p - g p) ^ 2 ∂m.prod n := by
  rw [integral_prod_symm _ ((a.sub b).sq.int _)]
  --> ⊢ … ≤ ∫ (y : β), ∫ (x : α), (f (x, y) - g (x, y)) ^ 2 ∂m ∂n
  refine integral_mono (((a.avg m).sub (b.avg m)).sq.int n) (((a.sub b).sq.avg m).int n) fun y => ?_
  --> y : β
  --> ⊢ (∫ (x : α), f (x, y) ∂m - ∫ (x : α), g (x, y) ∂m) ^ 2 ≤ ∫ (x : α), (f (x, y) - g (x, y)) ^ 2 ∂m
  have a' := a.comp (fun x : α => (x, y)) (by fun_prop); have b' := b.comp (fun x : α => (x, y)) (by fun_prop)
  --> a' : BM fun x => f (x, y);  b' : BM fun x => g (x, y)
  dsimp only
  rw [← integral_sub (a'.int m) (b'.int m)]
  --> ⊢ (∫ (a : α), f (a, y) - g (a, y) ∂m) ^ 2 ≤ ∫ (x : α), (f (x, y) - g (x, y)) ^ 2 ∂m
  have := var_id m (a'.sub b') (∫ x, f (x, y) - g (x, y) ∂m)
  --> this : ∫ (x : α), (f (x, y) - g (x, y) - ∫ (x : α), f (x, y) - g (x, y) ∂m) ^ 2 ∂m = ∫ (x : α), (f (x, y) - g (x, y)) ^ 2 ∂m - (2 * ∫ (x : α), f (x, y) - g (x, y) ∂m) * ∫ (x : α), f (x, y) - g (x, y) ∂m + (∫ (x : α), f (x, y) - g (x, y) ∂m) ^ 2
  have h := (integral_nonneg fun x => sq_nonneg _).trans this.le
  --> h : 0 ≤ ∫ (x : α), (f (x, y) - g (x, y)) ^ 2 ∂m - (2 * ∫ (x : α), f (x, y) - g (x, y) ∂m) * ∫ (x : α), f (x, y) - g (x, y) ∂m + (∫ (x : α), f (x, y) - g (x, y) ∂m) ^ 2
  linarith

/-- The Efron–Stein inequality. -/
lemma efron_stein {f : α × β × γ → ℝ} (a : BM f) (h : ∫ p, f p ∂m.prod (n.prod k) = 0) (x y z) :
    ∫ p, f p ^ 2 ∂m.prod (n.prod k) ≤ ∫ p, (f p - f (x, p.2)) ^ 2 ∂m.prod (n.prod k)
      + ∫ p, (f p - f (p.1, y, p.2.2)) ^ 2 ∂m.prod (n.prod k) + ∫ p, (f p - f (p.1, p.2.1, z)) ^ 2 ∂m.prod (n.prod k) := by
  have h1 := avg_split m (n.prod k) a (a.comp (fun p : β × γ => (x, p)) (by fun_prop))
  --> h1 : ∫ (p : α × β × γ), f p ^ 2 ∂m.prod (n.prod k) ≤ ∫ (p : α × β × γ), (f p - f (x, p.2)) ^ 2 ∂m.prod (n.prod k) + ∫ (y : β × γ), (∫ (x : α), f (x, y) ∂m) ^ 2 ∂n.prod k
  have h2 := avg_split n k (a.avg m) ((a.comp (fun p : α × γ => (p.1, y, p.2)) (by fun_prop)).avg m)
  --> h2 : ∫ (p : β × γ), (∫ (x : α), f (x, p) ∂m) ^ 2 ∂n.prod k ≤ ∫ (p : β × γ), (∫ (x : α), f (x, p) ∂m - ∫ (x : α), f ((x, p.2).1, y, (x, p.2).2) ∂m) ^ 2 ∂n.prod k + ∫ (y : γ), (∫ (x : β), ∫ (x_1 : α), f (x_1, x, y) ∂m ∂n) ^ 2 ∂k
  have h3 := avg_jensen m (n.prod k) a (a.comp (fun p : α × β × γ => (p.1, y, p.2.2)) (by fun_prop))
  --> h3 : ∫ (y_1 : β × γ), (∫ (x : α), f (x, y_1) ∂m - ∫ (x : α), f ((x, y_1).1, y, (x, y_1).2.2) ∂m) ^ 2 ∂n.prod k ≤ ∫ (p : α × β × γ), (f p - f (p.1, y, p.2.2)) ^ 2 ∂m.prod (n.prod k)
  have c := a.comp (fun p : α × β × γ => (p.1, p.2.1, z)) (by fun_prop)
  --> c : BM fun x => f (x.1, x.2.1, z)
  have h4 := avg_jensen m (n.prod k) a c
  --> h4 : ∫ (y : β × γ), (∫ (x : α), f (x, y) ∂m - ∫ (x : α), f ((x, y).1, (x, y).2.1, z) ∂m) ^ 2 ∂n.prod k ≤ ∫ (p : α × β × γ), (f p - f (p.1, p.2.1, z)) ^ 2 ∂m.prod (n.prod k)
  have h5 := avg_jensen n k (a.avg m) (c.avg m)
  --> h5 : ∫ (y : γ), (∫ (x : β), ∫ (x_1 : α), f (x_1, x, y) ∂m ∂n - ∫ (x : β), ∫ (x_1 : α), f ((x_1, x, y).1, (x_1, x, y).2.1, z) ∂m ∂n) ^ 2 ∂k ≤ ∫ (p : β × γ), (∫ (x : α), f (x, p) ∂m - ∫ (x : α), f ((x, p).1, (x, p).2.1, z) ∂m) ^ 2 ∂n.prod k
  rw [integral_prod_symm _ (a.int _), integral_prod_symm _ ((a.avg m).int _)] at h
  --> h : ∫ (y : γ), ∫ (x : β), ∫ (x_1 : α), f (x_1, x, y) ∂m ∂n ∂k = 0
  dsimp only at h1 h2 h3 h4 h5
  --> h2 : … ≤ ∫ (p : β × γ), (∫ (x : α), f (x, p) ∂m - ∫ (x : α), f (x, y, p.2) ∂m) ^ 2 ∂n.prod k + …
  --> h3 : ∫ (y_1 : β × γ), (∫ (x : α), f (x, y_1) ∂m - ∫ (x : α), f (x, y, y_1.2) ∂m) ^ 2 ∂n.prod k ≤ …
  --> h4 : ∫ (y : β × γ), (∫ (x : α), f (x, y) ∂m - ∫ (x : α), f (x, y.1, z) ∂m) ^ 2 ∂n.prod k ≤ …
  --> h5 : ∫ (y : γ), (… - ∫ (x : β), ∫ (x_1 : α), f (x_1, x, z) ∂m ∂n) ^ 2 ∂k ≤ ∫ (p : β × γ), (∫ (x : α), f (x, p) ∂m - ∫ (x : α), f (x, p.1, z) ∂m) ^ 2 ∂n.prod k
  rw [var_id k ((a.avg m).avg n), h] at h5
  --> h5 : ∫ (x : γ), (∫ (x_1 : β), ∫ (x_2 : α), f (x_2, x_1, x) ∂m ∂n) ^ 2 ∂k - (2 * …) * 0 + (∫ (x : β), ∫ (x_1 : α), f (x_1, x, z) ∂m ∂n) ^ 2 ≤ …
  nlinarith [sq_nonneg (∫ b, ∫ a, f (a, b, z) ∂m ∂n)]
end

/-- A weight `ρ` with a Stein kernel `τ`. -/
structure Wt (ρ τ : ℝ → ℝ) (c : ℝ) : Prop where
  pos : 0 < c
  mρ : Measurable ρ
  mτ : Measurable τ
  ρ0 : ∀ x, 0 < x → 0 ≤ ρ x
  τ0 : ∀ x, 0 < x → 0 ≤ τ x
  bd : ∃ C, ∀ x, 0 < x → |ρ x| ≤ C
  int : IntegrableOn ρ (Ioi 0)
  d : ∀ x, 0 < x → HasDerivAt τ ((c - x) * ρ x) x

lemma Wt.hardy {ρ τ f f' : ℝ → ℝ} {c : ℝ} (w : Wt ρ τ c) (d : ∀ x, 0 < x → HasDerivAt f (f' x) x) :
    0 ≤ ∫ x in Ioi 0, (τ x * f' x ^ 2 - ρ x * (f x - f c) ^ 2) := by
  by_cases i : IntegrableOn (fun x => τ x * f' x ^ 2 - ρ x * (f x - f c) ^ 2) (Ioi 0); swap
  --> i : ¬IntegrableOn (fun x => τ x * f' x ^ 2 - ρ x * (f x - f c) ^ 2) (Ioi 0) volume
  · rw [integral_undef i]
  --> i : IntegrableOn (fun x => τ x * f' x ^ 2 - ρ x * (f x - f c) ^ 2) (Ioi 0) volume
  set F := fun x => τ x * (f x - f c) ^ 2 / (x - c) with hF
  have key : ∀ x, 0 < x → ∃ D, HasDerivAt F D x ∧ D ≤ τ x * f' x ^ 2 - ρ x * (f x - f c) ^ 2 := fun x hx => by
    --> x : ℝ;  hx : 0 < x  ⊢ ∃ D, HasDerivAt F D x ∧ D ≤ τ x * f' x ^ 2 - ρ x * (f x - f c) ^ 2
    rcases eq_or_ne x c with rfl | n
    --> w : Wt ρ τ x
    --> i : IntegrableOn (fun x_1 => τ x_1 * f' x_1 ^ 2 - ρ x_1 * (f x_1 - f x) ^ 2) (Ioi 0) volume
    --> hF : F = fun x_1 => τ x_1 * (f x_1 - f x) ^ 2 / (x_1 - x)
    --> ⊢ ∃ D, HasDerivAt F D x ∧ D ≤ τ x * f' x ^ 2 - ρ x * (f x - f x) ^ 2
    · refine ⟨τ x * f' x ^ 2, ?_, by simp⟩
      --> ⊢ HasDerivAt F (τ x * f' x ^ 2) x
      rw [hasDerivAt_iff_tendsto_slope]
      --> ⊢ Tendsto (slope F x) (𝓝[≠] x) (𝓝 (τ x * f' x ^ 2))
      refine (((w.d x hx).continuousAt.tendsto.mono_left nhdsWithin_le_nhds).mul
        ((hasDerivAt_iff_tendsto_slope.1 (d x hx)).pow 2)).congr fun y => ?_
      --> y : ℝ  ⊢ τ y * slope f x y ^ 2 = slope F x y
      simp only [slope_def_field, hF, sub_self, div_zero, sub_zero]
      --> ⊢ τ y * ((f y - f x) / (y - x)) ^ 2 = τ y * (f y - f x) ^ 2 / (y - x) / (y - x)
      generalize y - x = t; /-> t : ℝ  ⊢ τ y * ((f y - f x) / t) ^ 2 = τ y * (f y - f x) ^ 2 / t / t -/ ring
    --> n : x ≠ c
    · have n' := sub_ne_zero.2 n
      --> n' : x - c ≠ 0
      refine ⟨τ x * f' x ^ 2 - ρ x * (f x - f c) ^ 2 - τ x * (f' x - (f x - f c) / (x - c)) ^ 2, ?_,
        sub_le_self _ (mul_nonneg (w.τ0 x hx) (sq_nonneg _))⟩
      --> ⊢ HasDerivAt F (τ x * f' x ^ 2 - ρ x * (f x - f c) ^ 2 - τ x * (f' x - (f x - f c) / (x - c)) ^ 2) x
      refine (((w.d x hx).fun_mul (((d x hx).sub_const (f c)).fun_pow 2)).fun_div ((hasDerivAt_id' x).sub_const c) n').congr_deriv ?_
      --> ⊢ (((c - x) * ρ x * (f x - f c) ^ 2 + τ x * (↑2 * (f x - f c) ^ (2 - 1) * f' x)) * (x - c) - τ x * (f x - f c) ^ 2 * 1) / (x - c) ^ 2 = … - …
      norm_num; field_simp; /-> ⊢ (f x - f c) * (((c - x) * ρ x * (f x - f c) + τ x * 2 * f' x) * (x - c) - (f x - f c) * τ x) = (x - c) ^ 2 * (τ x * f' x ^ 2 - ρ x * (f x - f c) ^ 2) - τ x * (f' x * (x - c) - (f x - f c)) ^ 2 -/ ring
  choose! D hD hle using key
  --> D : ℝ → ℝ;  hD : ∀ (x : ℝ), 0 < x → HasDerivAt F (D x) x
  --> hle : ∀ (x : ℝ), 0 < x → D x ≤ τ x * f' x ^ 2 - ρ x * (f x - f c) ^ 2
  have cov : AECover ν atTop fun t : ℝ => Ioc t⁻¹ t := ⟨ae_ν fun x hx => by
    --> x : ℝ;  hx : 0 < x  ⊢ ∀ᶠ (i : ℝ) in atTop, x ∈ Ioc i⁻¹ i
    filter_upwards [tendsto_inv_atTop_zero.eventually (gt_mem_nhds hx), eventually_ge_atTop x] with t a b using ⟨a, b⟩,
    fun _ => measurableSet_Ioc⟩
  refine ge_of_tendsto (cov.integral_tendsto_of_countably_generated i) ?_
  --> ⊢ ∀ᶠ (c_1 : ℝ) in atTop, 0 ≤ ∫ (x : ℝ) in Ioc c_1⁻¹ c_1, τ x * f' x ^ 2 - ρ x * (f x - f c) ^ 2 ∂ν
  filter_upwards [tendsto_inv_atTop_zero.eventually (gt_mem_nhds w.pos), eventually_gt_atTop c] with t a b
  --> t : ℝ;  a : t⁻¹ < c;  b : c < t
  --> ⊢ 0 ≤ ∫ (x : ℝ) in Ioc t⁻¹ t, τ x * f' x ^ 2 - ρ x * (f x - f c) ^ 2 ∂ν
  have t0 : 0 < t := w.pos.trans b
  have sub : Icc t⁻¹ t ⊆ Ioi 0 := fun x hx => (inv_pos.2 t0).trans_le hx.1
  rw [Measure.restrict_restrict_of_subset (Ioc_subset_Icc_self.trans sub), ← intervalIntegral.integral_of_le (a.trans b).le]
  --> ⊢ 0 ≤ ∫ (x : ℝ) in t⁻¹..t, τ x * f' x ^ 2 - ρ x * (f x - f c) ^ 2
  refine le_trans ?_ (intervalIntegral.sub_le_integral_of_hasDeriv_right_of_le (g := F) (g' := D) (a.trans b).le
    (fun x hx => (hD x (sub hx)).continuousAt.continuousWithinAt)
    (fun x hx => (hD x (sub (Ioo_subset_Icc_self hx))).hasDerivWithinAt) (i.mono_set sub)
    fun x hx => hle x (sub (Ioo_subset_Icc_self hx)))
  --> ⊢ 0 ≤ F t - F t⁻¹
  have h1 : 0 ≤ F t := div_nonneg (mul_nonneg (w.τ0 t t0) (sq_nonneg _)) (by linarith)
  have h2 : F t⁻¹ ≤ 0 := div_nonpos_of_nonneg_of_nonpos (mul_nonneg (w.τ0 _ (inv_pos.2 t0)) (sq_nonneg _)) (by linarith)
  linarith

lemma Wt.prob {ρ τ : ℝ → ℝ} {c : ℝ} (w : Wt ρ τ c) :
    ∃ (k : NNReal) (m : Measure ℝ), IsProbabilityMeasure m ∧ ν.withDensity (fun x => .ofReal (ρ x)) = k • m := by
  let M : FiniteMeasure ℝ := ⟨ν.withDensity fun x => .ofReal (ρ x), isFiniteMeasure_withDensity_ofReal w.int.2⟩
  exact ⟨M.mass, M.normalize, inferInstance, congrArg FiniteMeasure.toMeasure M.self_eq_mass_smul_normalize⟩

section
variable {ρ1 ρ2 ρ3 τ1 τ2 τ3 : ℝ → ℝ} {c1 c2 c3 : ℝ} (w1 : Wt ρ1 τ1 c1) (w2 : Wt ρ2 τ2 c2) (w3 : Wt ρ3 τ3 c3)
include w1 w2 w3

lemma poincare (f : Fn) (c : Cpt f.v) (mean : ∫ q in O, ρ1 q.1 * ρ2 q.2.1 * ρ3 q.2.2 * f.v q = 0) {I1 I2 I3 : ℝ}
    (h1 : HI (fun q => τ1 q.1 * ρ2 q.2.1 * ρ3 q.2.2 * (f.x q / q.1) ^ 2) I1)
    (h2 : HI (fun q => ρ1 q.1 * τ2 q.2.1 * ρ3 q.2.2 * (f.y q / q.2.1) ^ 2) I2)
    (h3 : HI (fun q => ρ1 q.1 * ρ2 q.2.1 * τ3 q.2.2 * (f.z q / q.2.2) ^ 2) I3) :
    ∃ I, HI (fun q => ρ1 q.1 * ρ2 q.2.1 * ρ3 q.2.2 * f.v q ^ 2) I ∧ I ≤ I1 + I2 + I3 := by
  obtain ⟨k1, m1, _, e1⟩ := w1.prob; obtain ⟨k2, m2, _, e2⟩ := w2.prob; obtain ⟨k3, m3, _, e3⟩ := w3.prob
  --> k1 : NNReal;  m1 : Measure ℝ;  left✝² : IsProbabilityMeasure m1
  --> e1 : (ν.withDensity fun x => ENNReal.ofReal (ρ1 x)) = k1 • m1;  k2 : NNReal;  m2 : Measure ℝ
  --> left✝¹ : IsProbabilityMeasure m2;  e2 : (ν.withDensity fun x => ENNReal.ofReal (ρ2 x)) = k2 • m2
  --> k3 : NNReal;  m3 : Measure ℝ;  left✝ : IsProbabilityMeasure m3
  --> e3 : (ν.withDensity fun x => ENNReal.ofReal (ρ3 x)) = k3 • m3
  have := w1.mρ; have := w2.mρ; have := w3.mρ
  --> this✝¹ : Measurable ρ1;  this✝ : Measurable ρ2;  this : Measurable ρ3
  have e : (volume.restrict O).withDensity (fun q : P => .ofReal (ρ1 q.1) * (.ofReal (ρ2 q.2.1) * .ofReal (ρ3 q.2.2)))
      = ((k1 * k2 * k3 : NNReal) : ENNReal) • m1.prod (m2.prod m3) := by
    rw [vol_O, ← prod_withDensity (f := fun x => .ofReal (ρ1 x)) (g := fun p : ℝ × ℝ => .ofReal (ρ2 p.1) * .ofReal (ρ3 p.2)) (by fun_prop) (by fun_prop),
      ← prod_withDensity (f := fun x => .ofReal (ρ2 x)) (g := fun x => .ofReal (ρ3 x)) (by fun_prop) (by fun_prop), e1, e2, e3]
    --> ⊢ (k1 • m1).prod ((k2 • m2).prod (k3 • m3)) = ↑(k1 * k2 * k3) • m1.prod (m2.prod m3)
    simp only [ENNReal.smul_def, Measure.prod_smul_left, Measure.prod_smul_right, smul_smul, ENNReal.coe_mul]
    --> ⊢ (↑k3 * ↑k2 * ↑k1) • m1.prod (m2.prod m3) = (↑k1 * ↑k2 * ↑k3) • m1.prod (m2.prod m3)
    congr 1; /-> ⊢ ↑k3 * ↑k2 * ↑k1 = ↑k1 * ↑k2 * ↑k3 -/ ring
  have tr (g : P → ℝ) (b : BM g) : HI (fun q => ρ1 q.1 * ρ2 q.2.1 * ρ3 q.2.2 * g q) ((k1 * k2 * k3 : NNReal) * ∫ q, g q ∂m1.prod (m2.prod m3)) := by
    have i := (b.int (m1.prod (m2.prod m3))).smul_measure (c := (k1 * k2 * k3 : NNReal)) ENNReal.coe_ne_top
    --> i : Integrable g (↑(k1 * k2 * k3) • m1.prod (m2.prod m3))
    have j := integral_smul_measure (μ := m1.prod (m2.prod m3)) g (k1 * k2 * k3 : NNReal)
    --> j : ∫ (x : ℝ × ℝ × ℝ), g x ∂↑(k1 * k2 * k3) • m1.prod (m2.prod m3) = (↑(k1 * k2 * k3)).toReal • ∫ (x : ℝ × ℝ × ℝ), g x ∂m1.prod (m2.prod m3)
    rw [← e] at i j
    --> i : Integrable g ((volume.restrict O).withDensity fun q => ENNReal.ofReal (ρ1 q.1) * (ENNReal.ofReal (ρ2 q.2.1) * ENNReal.ofReal (ρ3 q.2.2)))
    --> j : (∫ (x : ℝ × ℝ × ℝ), g x ∂(volume.restrict O).withDensity fun q => ENNReal.ofReal (ρ1 q.1) * (ENNReal.ofReal (ρ2 q.2.1) * ENNReal.ofReal (ρ3 q.2.2))) = …
    rw [integrable_withDensity_iff_integrable_smul' (by fun_prop) (.of_forall fun _ => by finiteness)] at i
    --> i : Integrable (fun x => (ENNReal.ofReal (ρ1 x.1) * (ENNReal.ofReal (ρ2 x.2.1) * ENNReal.ofReal (ρ3 x.2.2))).toReal • g x) (volume.restrict O)
    rw [integral_withDensity_eq_integral_toReal_smul (by fun_prop) (.of_forall fun _ => by finiteness)] at j
    --> j : ∫ (x : ℝ × ℝ × ℝ) in O, (ENNReal.ofReal (ρ1 x.1) * (ENNReal.ofReal (ρ2 x.2.1) * ENNReal.ofReal (ρ3 x.2.2))).toReal • g x ∂volume = …
    refine HI.congr ⟨i, j⟩ (fun q hq => ?_) (by simp)
    --> q : P;  hq : q ∈ O
    --> ⊢ (ENNReal.ofReal (ρ1 q.1) * (ENNReal.ofReal (ρ2 q.2.1) * ENNReal.ofReal (ρ3 q.2.2))).toReal • g q = ρ1 q.1 * ρ2 q.2.1 * ρ3 q.2.2 * g q
    simp [w1.ρ0 _ hq.1, w2.ρ0 _ hq.2.1, w3.ρ0 _ hq.2.2, mul_assoc]
  generalize k1 * k2 * k3 = k at tr
  --> k : NNReal;  tr : ∀ (g : P → ℝ), BM g → HI … (↑k * …)
  obtain ⟨F, bF, hF⟩ : ∃ F, BM F ∧ ∀ q ∈ O, F q = f.v q := by
    obtain ⟨R, hR⟩ := c; obtain ⟨C, hC⟩ := f.b0.2 R
    --> R : ℝ;  hR : ∀ q ∈ O, R < sm q → f.v q = 0;  C : ℝ;  hC : ∀ q ∈ O, sm q ≤ R → |f.v q| ≤ C
    refine ⟨O.indicator f.v, ⟨f.b0.1.indicator O_meas, |C|, fun q => ?_⟩, fun q hq => indicator_of_mem hq _⟩
    --> q : P  ⊢ |O.indicator f.v q| ≤ |C|
    by_cases hq : q ∈ O
    --> hq : q ∈ O
    · rw [indicator_of_mem hq]
      --> ⊢ |f.v q| ≤ |C|
      rcases le_or_gt (sm q) R with h | h
      --> h : sm q ≤ R
      · exact (hC q hq h).trans (le_abs_self _)
      --> h : R < sm q
      · simp [hR q hq h]
    --> hq : q ∉ O
    · simp [hq]
  have a0 : HI (fun q => ρ1 q.1 * ρ2 q.2.1 * ρ3 q.2.2 * f.v q) _ := (tr F bF).congr (fun q hq => by rw [hF q hq]) rfl
  --> a0 : HI (fun q => ρ1 q.1 * ρ2 q.2.1 * ρ3 q.2.2 * f.v q) (↑k * ∫ (q : ℝ × ℝ × ℝ), F q ∂m1.prod (m2.prod m3))
  have a1 := h1.sub (tr _ (bF.sub (bF.comp (fun p : P => (c1, p.2)) (by fun_prop))).sq)
  --> a1 : HI (fun q => τ1 q.1 * ρ2 q.2.1 * ρ3 q.2.2 * (f.x q / q.1) ^ 2 - ρ1 q.1 * ρ2 q.2.1 * ρ3 q.2.2 * (F q - F (c1, q.2)) ^ 2) (I1 - ↑k * ∫ (q : ℝ × ℝ × ℝ), (F q - F (c1, q.2)) ^ 2 ∂m1.prod (m2.prod m3))
  have a2 := h2.sub (tr _ (bF.sub (bF.comp (fun p : P => (p.1, c2, p.2.2)) (by fun_prop))).sq)
  --> a2 : HI (fun q => ρ1 q.1 * τ2 q.2.1 * ρ3 q.2.2 * (f.y q / q.2.1) ^ 2 - ρ1 q.1 * ρ2 q.2.1 * ρ3 q.2.2 * (F q - F (q.1, c2, q.2.2)) ^ 2) (I2 - ↑k * ∫ (q : ℝ × ℝ × ℝ), (F q - F (q.1, c2, q.2.2)) ^ 2 ∂m1.prod (m2.prod m3))
  have a3 := h3.sub (tr _ (bF.sub (bF.comp (fun p : P => (p.1, p.2.1, c3)) (by fun_prop))).sq)
  --> a3 : HI (fun q => ρ1 q.1 * ρ2 q.2.1 * τ3 q.2.2 * (f.z q / q.2.2) ^ 2 - ρ1 q.1 * ρ2 q.2.1 * ρ3 q.2.2 * (F q - F (q.1, q.2.1, c3)) ^ 2) (I3 - ↑k * ∫ (q : ℝ × ℝ × ℝ), (F q - F (q.1, q.2.1, c3)) ^ 2 ∂m1.prod (m2.prod m3))
  have b1 := le_of_le_of_eq (slice1 fun y z hy hz => le_of_le_of_eq (mul_nonneg (mul_nonneg (w2.ρ0 y hy) (w3.ρ0 z hz))
    (w1.hardy fun x hx => (f.d (x, y, z) ⟨hx, hy, hz⟩).dx)) (by
      --> y z : ℝ;  hy : 0 < y;  hz : 0 < z
      --> ⊢ ρ2 y * ρ3 z * ∫ (x : ℝ) in Ioi 0, τ1 x * (f.x (x, y, z) / (x, y, z).1) ^ 2 - ρ1 x * (f.v (x, y, z) - f.v (c1, y, z)) ^ 2 = ∫ (x : ℝ) in Ioi 0, τ1 (x, y, z).1 * ρ2 (x, y, z).2.1 * ρ3 (x, y, z).2.2 * (f.x (x, y, z) / (x, y, z).1) ^ 2 - ρ1 (x, y, z).1 * ρ2 (x, y, z).2.1 * ρ3 (x, y, z).2.2 * (F (x, y, z) - F (c1, (x, y, z).2)) ^ 2
      rw [← integral_const_mul]; refine setIntegral_congr_fun measurableSet_Ioi fun x hx => ?_
      --> x : ℝ;  hx : x ∈ Ioi 0  ⊢ ρ2 y * ρ3 z * (… - …) = …
      dsimp only; rw [hF (x, y, z) ⟨hx, hy, hz⟩, hF (c1, y, z) ⟨w1.pos, hy, hz⟩]; ring)) a1.2
  --> b1 : 0 ≤ I1 - ↑k * ∫ (q : ℝ × ℝ × ℝ), (F q - F (c1, q.2)) ^ 2 ∂m1.prod (m2.prod m3)
  have b2 := le_of_le_of_eq (slice2 fun x z hx hz => le_of_le_of_eq (mul_nonneg (mul_nonneg (w1.ρ0 x hx) (w3.ρ0 z hz))
    (w2.hardy fun y hy => (f.d (x, y, z) ⟨hx, hy, hz⟩).dy)) (by
      --> x z : ℝ;  hx : 0 < x;  hz : 0 < z
      --> ⊢ ρ1 x * ρ3 z * ∫ (x_1 : ℝ) in Ioi 0, τ2 x_1 * (f.y (x, x_1, z) / (x, x_1, z).2.1) ^ 2 - ρ2 x_1 * (f.v (x, x_1, z) - f.v (x, c2, z)) ^ 2 = ∫ (y : ℝ) in Ioi 0, ρ1 (x, y, z).1 * τ2 (x, y, z).2.1 * ρ3 (x, y, z).2.2 * (f.y (x, y, z) / (x, y, z).2.1) ^ 2 - ρ1 (x, y, z).1 * ρ2 (x, y, z).2.1 * ρ3 (x, y, z).2.2 * (F (x, y, z) - F ((x, y, z).1, c2, (x, y, z).2.2)) ^ 2
      rw [← integral_const_mul]; refine setIntegral_congr_fun measurableSet_Ioi fun y hy => ?_
      --> y : ℝ;  hy : y ∈ Ioi 0
      --> ⊢ ρ1 x * ρ3 z * (τ2 y * (f.y (x, y, z) / (x, y, z).2.1) ^ 2 - ρ2 y * (f.v (x, y, z) - f.v (x, c2, z)) ^ 2) = …
      dsimp only; rw [hF (x, y, z) ⟨hx, hy, hz⟩, hF (x, c2, z) ⟨hx, w2.pos, hz⟩]; ring)) a2.2
  --> b2 : 0 ≤ I2 - ↑k * ∫ (q : ℝ × ℝ × ℝ), (F q - F (q.1, c2, q.2.2)) ^ 2 ∂m1.prod (m2.prod m3)
  have b3 := le_of_le_of_eq (slice3 fun x y hx hy => le_of_le_of_eq (mul_nonneg (mul_nonneg (w1.ρ0 x hx) (w2.ρ0 y hy))
    (w3.hardy fun z hz => (f.d (x, y, z) ⟨hx, hy, hz⟩).dz)) (by
      --> x y : ℝ;  hx : 0 < x;  hy : 0 < y
      --> ⊢ ρ1 x * ρ2 y * ∫ (x_1 : ℝ) in Ioi 0, τ3 x_1 * (f.z (x, y, x_1) / (x, y, x_1).2.2) ^ 2 - ρ3 x_1 * (f.v (x, y, x_1) - f.v (x, y, c3)) ^ 2 = ∫ (z : ℝ) in Ioi 0, ρ1 (x, y, z).1 * ρ2 (x, y, z).2.1 * τ3 (x, y, z).2.2 * (f.z (x, y, z) / (x, y, z).2.2) ^ 2 - ρ1 (x, y, z).1 * ρ2 (x, y, z).2.1 * ρ3 (x, y, z).2.2 * (F (x, y, z) - F ((x, y, z).1, (x, y, z).2.1, c3)) ^ 2
      rw [← integral_const_mul]; refine setIntegral_congr_fun measurableSet_Ioi fun z hz => ?_
      --> z : ℝ;  hz : z ∈ Ioi 0
      --> ⊢ ρ1 x * ρ2 y * (τ3 z * (f.z (x, y, z) / (x, y, z).2.2) ^ 2 - ρ3 z * (f.v (x, y, z) - f.v (x, y, c3)) ^ 2) = …
      dsimp only; rw [hF (x, y, z) ⟨hx, hy, hz⟩, hF (x, y, c3) ⟨hx, hy, w3.pos⟩]; ring)) a3.2
  --> b3 : 0 ≤ I3 - ↑k * ∫ (q : ℝ × ℝ × ℝ), (F q - F (q.1, q.2.1, c3)) ^ 2 ∂m1.prod (m2.prod m3)
  refine ⟨_, (tr _ bF.sq).congr (fun q hq => by rw [hF q hq]) rfl, ?_⟩
  --> ⊢ ↑k * ∫ (q : ℝ × ℝ × ℝ), F q ^ 2 ∂m1.prod (m2.prod m3) ≤ I1 + I2 + I3
  rcases mul_eq_zero.1 (a0.2.symm.trans mean) with h | h
  --> h : ↑k = 0
  · rw [h] at b1 b2 b3 ⊢; /-> b1 : 0 ≤ I1 - 0 * ∫ (q : ℝ × ℝ × ℝ), (F q - F (c1, q.2)) ^ 2 ∂m1.prod (m2.prod m3);  b2 : 0 ≤ I2 - 0 * ∫ (q : ℝ × ℝ × ℝ), (F q - F (q.1, c2, q.2.2)) ^ 2 ∂m1.prod (m2.prod m3);  b3 : 0 ≤ I3 - 0 * ∫ (q : ℝ × ℝ × ℝ), (F q - F (q.1, q.2.1, c3)) ^ 2 ∂m1.prod (m2.prod m3)  ⊢ 0 * ∫ (q : ℝ × ℝ × ℝ), F q ^ 2 ∂m1.prod (m2.prod m3) ≤ I1 + I2 + I3 -/ linarith
  --> h : ∫ (q : ℝ × ℝ × ℝ), F q ∂m1.prod (m2.prod m3) = 0
  · have := mul_le_mul_of_nonneg_left (efron_stein m1 m2 m3 bF h c1 c2 c3) k.coe_nonneg
    --> this : ↑k * ∫ (p : ℝ × ℝ × ℝ), F p ^ 2 ∂m1.prod (m2.prod m3) ≤ ↑k * (∫ (p : ℝ × ℝ × ℝ), (F p - F (c1, p.2)) ^ 2 ∂m1.prod (m2.prod m3) + ∫ (p : ℝ × ℝ × ℝ), (F p - F (p.1, c2, p.2.2)) ^ 2 ∂m1.prod (m2.prod m3) + ∫ (p : ℝ × ℝ × ℝ), (F p - F (p.1, p.2.1, c3)) ^ 2 ∂m1.prod (m2.prod m3))
    linarith
end

/-- The ground-state transform. -/
lemma transform {μ : P} {φ u : Fn} {K : P → ℝ} (gr : Green μ φ K) (h : ∀ q ∈ O, 1 ≤ φ.v q) (hu : Adm μ u) (β : ℝ) :
    HI (fun q => φ.v q ^ 2 * TT μ (u * φ.inv h) (u * φ.inv h) q
      + φ.v q * (K q + vw β q * φ.v q) * (u * φ.inv h).v q ^ 2) (Q μ β u) ∧
    IntegrableOn (fun q => φ.v q ^ 2 * TT μ (u * φ.inv h) (u * φ.inv h) q) O := by
  have e : ∀ q ∈ O, φ.v q ^ 2 * TT μ (u * φ.inv h) (u * φ.inv h) q = TT μ u u q - TT μ (u * u * φ.inv h) φ q := fun q hq => by
    --> q : P;  hq : q ∈ O
    --> ⊢ φ.v q ^ 2 * TT μ (u * φ.inv h) (u * φ.inv h) q = TT μ u u q - TT μ (u * u * φ.inv h) φ q
    have : φ.v q ≠ 0 := by linarith [h q hq]
    have key (U V a b c a' b' c' : ℝ) (n : V ≠ 0) :
        V ^ 2 * T μ q (a * V⁻¹ - U * V⁻¹ ^ 2 * a') (b * V⁻¹ - U * V⁻¹ ^ 2 * b') (c * V⁻¹ - U * V⁻¹ ^ 2 * c')
          (a * V⁻¹ - U * V⁻¹ ^ 2 * a') (b * V⁻¹ - U * V⁻¹ ^ 2 * b') (c * V⁻¹ - U * V⁻¹ ^ 2 * c') = T μ q a b c a b c -
        T μ q (2 * U * a * V⁻¹ - U ^ 2 * V⁻¹ ^ 2 * a') (2 * U * b * V⁻¹ - U ^ 2 * V⁻¹ ^ 2 * b') (2 * U * c * V⁻¹ - U ^ 2 * V⁻¹ ^ 2 * c') a' b' c' := by
      unfold T; field_simp; ring
    fn_simp [TT]
    convert key (u.v q) _ (u.x q / q.1) (u.y q / q.2.1) (u.z q / q.2.2) (φ.x q / q.1) (φ.y q / q.2.1) (φ.z q / q.2.2) this using 3 <;> ring
  constructor
  --> ⊢ HI (fun q => φ.v q ^ 2 * TT μ (u * φ.inv h) (u * φ.inv h) q + φ.v q * (K q + vw β q * φ.v q) * (u * φ.inv h).v q ^ 2) (Q μ β u)
  · refine ((hu.hi β).sub ((gr (u * u * φ.inv h)).2 (hu.1.mono fun q _ h => by simp [h]))).congr (fun q hq => ?_) (sub_zero _)
    --> q : P;  hq : q ∈ O
    --> ⊢ TT μ u u q + vw β q * u.v q ^ 2 - (TT μ (u * u * φ.inv h) φ q - (u * u * φ.inv h).v q * K q) = …
    have : φ.v q ≠ 0 := by linarith [h q hq]
    rw [e q hq]; fn_simp []; field_simp; /-> ⊢ (TT μ u u q + vw β q * u.v q ^ 2) * φ.v q - (TT μ (u * u * φ.comp (fun x => 1 / x) (fun t => -(1 / t ^ 2)) ⋯ ⋯ ⋯) φ q * φ.v q - u.v q ^ 2 * K q) = φ.v q * (TT μ u u q - TT μ (u * u * φ.comp (fun x => 1 / x) (fun t => -(1 / t ^ 2)) ⋯ ⋯ ⋯) φ q) + u.v q ^ 2 * (K q + vw β q * φ.v q) -/ ring
  --> ⊢ IntegrableOn (fun q => φ.v q ^ 2 * TT μ (u * φ.inv h) (u * φ.inv h) q) O volume
  · exact ((hu.2.sub (gr _).1).int (Fn.cpt hu.1 fun q _ a b c d => by simp [TT, T, a, b, c, d])).congr_fun (fun q hq => (e q hq).symm) O_meas

/-- Barta's inequality. -/
theorem barta {μ : P} {φ : Fn} {K : P → ℝ} {β : ℝ} (hμ : μ ∈ O) (gr : Green μ φ K) (h : ∀ q ∈ O, 1 ≤ φ.v q)
    (p0 : ∀ q ∈ O, 0 ≤ φ.v q * (K q + vw β q * φ.v q)) (u : Fn) (hu : Adm μ u) : 0 ≤ Q μ β u := by
  rw [← (transform gr h hu β).1.2]
  --> ⊢ 0 ≤ ∫ (q : P) in O, (fun q => φ.v q ^ 2 * TT μ (u * φ.inv h) (u * φ.inv h) q + φ.v q * (K q + vw β q * φ.v q) * (u * φ.inv h).v q ^ 2) q
  exact setIntegral_nonneg O_meas fun q hq =>
    add_nonneg (mul_nonneg (sq_nonneg _) (T_nonneg hμ hq ..)) (mul_nonneg (p0 q hq) (sq_nonneg _))

theorem gap_of {ρ1 ρ2 ρ3 τ1 τ2 τ3 : ℝ → ℝ} {c1 c2 c3 : ℝ} (w1 : Wt ρ1 τ1 c1) (w2 : Wt ρ2 τ2 c2) (w3 : Wt ρ3 τ3 c3)
    {μ : P} {φ : Fn} {K : P → ℝ} {β : ℝ} (hμ : μ ∈ O) (gr : Green μ φ K) (h : ∀ q ∈ O, 1 ≤ φ.v q)
    (p0 : ∀ q ∈ O, 0 ≤ φ.v q * (K q + vw β q * φ.v q) + ρ1 q.1 * ρ2 q.2.1 * ρ3 q.2.2)
    (p1 : ∀ q ∈ O, ∀ a b c, τ1 q.1 * ρ2 q.2.1 * ρ3 q.2.2 * a ^ 2 + ρ1 q.1 * τ2 q.2.1 * ρ3 q.2.2 * b ^ 2
      + ρ1 q.1 * ρ2 q.2.1 * τ3 q.2.2 * c ^ 2 ≤ φ.v q ^ 2 * T μ q a b c a b c) : Gap μ β := by
  refine ⟨fun q => ρ1 q.1 * ρ2 q.2.1 * ρ3 q.2.2 * (φ.inv h).v q, ?_, fun u hu mean => ?_⟩
  --> ⊢ Bd fun q => ρ1 q.1 * ρ2 q.2.1 * ρ3 q.2.2 * (φ.inv h).v q
  · refine ((Bd.mul ?_ ?_).mul ?_).mul (φ.inv h).b0
    --> ⊢ Bd fun q => ρ1 q.1
    · exact ⟨w1.mρ.comp (by fun_prop), fun _ => w1.bd.imp fun C h q hq _ => h _ hq.1⟩
    --> ⊢ Bd fun q => ρ2 q.2.1
    · exact ⟨w2.mρ.comp (by fun_prop), fun _ => w2.bd.imp fun C h q hq _ => h _ hq.2.1⟩
    --> ⊢ Bd fun q => ρ3 q.2.2
    · exact ⟨w3.mρ.comp (by fun_prop), fun _ => w3.bd.imp fun C h q hq _ => h _ hq.2.2⟩
  --> u : Fn;  hu : Adm μ u
  --> mean : ∫ (q : P) in O, (fun q => ρ1 q.1 * ρ2 q.2.1 * ρ3 q.2.2 * (φ.inv h).v q) q * u.v q = 0
  --> ⊢ 0 ≤ Q μ β u
  obtain ⟨hi, int⟩ := transform gr h hu β
  --> hi : HI (fun q => φ.v q ^ 2 * TT μ (u * φ.inv h) (u * φ.inv h) q + φ.v q * (K q + vw β q * φ.v q) * (u * φ.inv h).v q ^ 2) (Q μ β u)
  --> int : IntegrableOn (fun q => φ.v q ^ 2 * TT μ (u * φ.inv h) (u * φ.inv h) q) O volume
  have cf : Cpt (u * φ.inv h).v := hu.1.mono fun q _ h => by simp [h]
  have mf : ∫ q in O, ρ1 q.1 * ρ2 q.2.1 * ρ3 q.2.2 * (u * φ.inv h).v q = 0 := by
    rw [← mean]; congr 1; ext q; rw [Fn.mul_v]; /-> q : P  ⊢ ρ1 q.1 * ρ2 q.2.1 * ρ3 q.2.2 * (u.v q * (φ.inv h).v q) = (fun q => ρ1 q.1 * ρ2 q.2.1 * ρ3 q.2.2 * (φ.inv h).v q) q * u.v q -/ ring
  generalize u * φ.inv h = f at *
  --> f : Fn
  --> hi : HI (fun q => φ.v q ^ 2 * TT μ f f q + φ.v q * (K q + vw β q * φ.v q) * f.v q ^ 2) (Q μ β u)
  --> int : IntegrableOn (fun q => φ.v q ^ 2 * TT μ f f q) O volume;  cf : Cpt f.v
  --> mf : ∫ (q : P) in O, ρ1 q.1 * ρ2 q.2.1 * ρ3 q.2.2 * f.v q = 0
  have key : ∀ q ∈ O, τ1 q.1 * ρ2 q.2.1 * ρ3 q.2.2 * (f.x q / q.1) ^ 2 + ρ1 q.1 * τ2 q.2.1 * ρ3 q.2.2 * (f.y q / q.2.1) ^ 2
      + ρ1 q.1 * ρ2 q.2.1 * τ3 q.2.2 * (f.z q / q.2.2) ^ 2 ≤ φ.v q ^ 2 * TT μ f f q ∧
      0 ≤ τ1 q.1 * ρ2 q.2.1 * ρ3 q.2.2 * (f.x q / q.1) ^ 2 ∧ 0 ≤ ρ1 q.1 * τ2 q.2.1 * ρ3 q.2.2 * (f.y q / q.2.1) ^ 2 ∧
      0 ≤ ρ1 q.1 * ρ2 q.2.1 * τ3 q.2.2 * (f.z q / q.2.2) ^ 2 := fun q hq => by
    --> q : P;  hq : q ∈ O
    --> ⊢ τ1 q.1 * ρ2 q.2.1 * ρ3 q.2.2 * (f.x q / q.1) ^ 2 + ρ1 q.1 * τ2 q.2.1 * ρ3 q.2.2 * (f.y q / q.2.1) ^ 2 + ρ1 q.1 * ρ2 q.2.1 * τ3 q.2.2 * (f.z q / q.2.2) ^ 2 ≤ φ.v q ^ 2 * TT μ f f q ∧ 0 ≤ τ1 q.1 * ρ2 q.2.1 * ρ3 q.2.2 * (f.x q / q.1) ^ 2 ∧ 0 ≤ ρ1 q.1 * τ2 q.2.1 * ρ3 q.2.2 * (f.y q / q.2.1) ^ 2 ∧ 0 ≤ ρ1 q.1 * ρ2 q.2.1 * τ3 q.2.2 * (f.z q / q.2.2) ^ 2
    have := w1.ρ0 _ hq.1; have := w2.ρ0 _ hq.2.1; have := w3.ρ0 _ hq.2.2
    --> this✝¹ : 0 ≤ ρ1 q.1;  this✝ : 0 ≤ ρ2 q.2.1;  this : 0 ≤ ρ3 q.2.2
    have := w1.τ0 _ hq.1; have := w2.τ0 _ hq.2.1; have := w3.τ0 _ hq.2.2
    --> this✝¹ : 0 ≤ τ1 q.1;  this✝ : 0 ≤ τ2 q.2.1;  this : 0 ≤ τ3 q.2.2
    exact ⟨p1 q hq _ _ _, by positivity, by positivity, by positivity⟩
  have := w1.mρ; have := w2.mρ; have := w3.mρ; have := w1.mτ; have := w2.mτ; have := w3.mτ
  --> this✝⁴ : Measurable ρ1;  this✝³ : Measurable ρ2;  this✝² : Measurable ρ3;  this✝¹ : Measurable τ1
  --> this✝ : Measurable τ2;  this : Measurable τ3
  have := f.b1.1; have := f.b2.1; have := f.b3.1
  --> this✝¹ : Measurable f.x;  this✝ : Measurable f.y;  this : Measurable f.z
  have i1 : HI (fun q => τ1 q.1 * ρ2 q.2.1 * ρ3 q.2.2 * (f.x q / q.1) ^ 2) _ := .of (Integrable.mono' int (Measurable.aestronglyMeasurable (by fun_prop))
    (ae_restrict_of_forall_mem O_meas fun q hq => by obtain ⟨a, b, c, d⟩ := key q hq; rw [Real.norm_of_nonneg b]; linarith))
  --> i1 : HI (fun q => τ1 q.1 * ρ2 q.2.1 * ρ3 q.2.2 * (f.x q / q.1) ^ 2) (∫ (q : P) in O, τ1 q.1 * ρ2 q.2.1 * ρ3 q.2.2 * (f.x q / q.1) ^ 2)
  have i2 : HI (fun q => ρ1 q.1 * τ2 q.2.1 * ρ3 q.2.2 * (f.y q / q.2.1) ^ 2) _ := .of (Integrable.mono' int (Measurable.aestronglyMeasurable (by fun_prop))
    (ae_restrict_of_forall_mem O_meas fun q hq => by obtain ⟨a, b, c, d⟩ := key q hq; rw [Real.norm_of_nonneg c]; linarith))
  --> i2 : HI (fun q => ρ1 q.1 * τ2 q.2.1 * ρ3 q.2.2 * (f.y q / q.2.1) ^ 2) (∫ (q : P) in O, ρ1 q.1 * τ2 q.2.1 * ρ3 q.2.2 * (f.y q / q.2.1) ^ 2)
  have i3 : HI (fun q => ρ1 q.1 * ρ2 q.2.1 * τ3 q.2.2 * (f.z q / q.2.2) ^ 2) _ := .of (Integrable.mono' int (Measurable.aestronglyMeasurable (by fun_prop))
    (ae_restrict_of_forall_mem O_meas fun q hq => by obtain ⟨a, b, c, d⟩ := key q hq; rw [Real.norm_of_nonneg d]; linarith))
  --> i3 : HI (fun q => ρ1 q.1 * ρ2 q.2.1 * τ3 q.2.2 * (f.z q / q.2.2) ^ 2) (∫ (q : P) in O, ρ1 q.1 * ρ2 q.2.1 * τ3 q.2.2 * (f.z q / q.2.2) ^ 2)
  obtain ⟨I, hI, le⟩ := poincare w1 w2 w3 f cf mf i1 i2 i3
  --> I : ℝ;  hI : HI (fun q => ρ1 q.1 * ρ2 q.2.1 * ρ3 q.2.2 * f.v q ^ 2) I
  --> le : I ≤ ((∫ (q : P) in O, τ1 q.1 * ρ2 q.2.1 * ρ3 q.2.2 * (f.x q / q.1) ^ 2) + ∫ (q : P) in O, ρ1 q.1 * τ2 q.2.1 * ρ3 q.2.2 * (f.y q / q.2.1) ^ 2) + ∫ (q : P) in O, ρ1 q.1 * ρ2 q.2.1 * τ3 q.2.2 * (f.z q / q.2.2) ^ 2
  have := (((i1.add i2).add i3).sub hI).le hi fun q hq => by
    --> q : P;  hq : q ∈ O
    --> ⊢ τ1 q.1 * ρ2 q.2.1 * ρ3 q.2.2 * (f.x q / q.1) ^ 2 + ρ1 q.1 * τ2 q.2.1 * ρ3 q.2.2 * (f.y q / q.2.1) ^ 2 + ρ1 q.1 * ρ2 q.2.1 * τ3 q.2.2 * (f.z q / q.2.2) ^ 2 - ρ1 q.1 * ρ2 q.2.1 * ρ3 q.2.2 * f.v q ^ 2 ≤ φ.v q ^ 2 * TT μ f f q + φ.v q * (K q + vw β q * φ.v q) * f.v q ^ 2
    linarith [(key q hq).1, mul_nonneg (p0 q hq) (sq_nonneg (f.v q))]
  --> this : (((∫ (q : P) in O, τ1 q.1 * ρ2 q.2.1 * ρ3 q.2.2 * (f.x q / q.1) ^ 2) + ∫ (q : P) in O, ρ1 q.1 * τ2 q.2.1 * ρ3 q.2.2 * (f.y q / q.2.1) ^ 2) + ∫ (q : P) in O, ρ1 q.1 * ρ2 q.2.1 * τ3 q.2.2 * (f.z q / q.2.2) ^ 2) - I ≤ Q μ β u
  linarith

end TB
end

/-! ## From three particles to the octant: the measure and the kinetic energy -/
noncomputable section
namespace TB
open Set Filter Topology
open scoped ENNReal RealInnerProductSpace

instance : (volume : Measure (ℝ × ℝ)).IsAddHaarMeasure := Measure.prod.instIsAddHaarMeasure _ _
instance : (volume : Measure P).IsAddHaarMeasure := Measure.prod.instIsAddHaarMeasure _ _

instance : (volume : Measure (Space × Space)).IsAddHaarMeasure := Measure.prod.instIsAddHaarMeasure _ _
instance : (((volume : Measure Space).prod (volume : Measure Space)).prod (volume : Measure Space)).IsAddHaarMeasure :=
  Measure.prod.instIsAddHaarMeasure _ _

def mat (a b c d e f g h i : ℝ) : P →L[ℝ] P := (lin a b c).prod ((lin d e f).prod (lin g h i))
lemma mat_det (a b c d e f g h i : ℝ) :
    (mat a b c d e f g h i).det = a * e * i - a * f * h - b * d * i + b * f * g + c * d * h - c * e * g := by
  let E : (Fin 3 → ℝ) ≃ₗ[ℝ] P :=
    { toFun := fun v => (v 0, v 1, v 2), invFun := fun p => ![p.1, p.2.1, p.2.2], map_add' := fun _ _ => rfl,
      map_smul' := fun _ _ => rfl, left_inv := fun v => by ext i; fin_cases i <;> rfl, right_inv := fun _ => rfl }
  have : (mat a b c d e f g h i).toLinearMap = E.toLinearMap ∘ₗ Matrix.toLin' !![a, b, c; d, e, f; g, h, i] ∘ₗ E.symm.toLinearMap := by
    refine LinearMap.ext fun v => ?_
    --> v : P
    --> ⊢ ↑(mat a b c d e f g h i) v = (↑E ∘ₗ Matrix.toLin' !![a, b, c; d, e, f; g, h, i] ∘ₗ ↑E.symm) v
    have e1 (w) : E w = (w 0, w 1, w 2) := rfl
    have e2 : E.symm v = ![v.1, v.2.1, v.2.2] := rfl
    simp [e1, e2, mat, Matrix.mulVec, dotProduct, Fin.sum_univ_three, mul_comm, add_assoc]
  rw [ContinuousLinearMap.det, this, LinearMap.det_conj, LinearMap.det_toLin', Matrix.det_fin_three]; simp

section
variable {E F : Type} [NormedAddCommGroup E] [NormedSpace ℝ E] [FiniteDimensional ℝ E] [MeasurableSpace E] [BorelSpace E]
  [NormedAddCommGroup F] [NormedSpace ℝ F] [FiniteDimensional ℝ F] [MeasurableSpace F] [BorelSpace F]
  (m : Measure E) (n : Measure F) [m.IsAddHaarMeasure] [n.IsAddHaarMeasure]

lemma haar_lin (e : E ≃ₗ[ℝ] F) : ∃ c : NNReal, 0 < c ∧ (∀ f : F → ℝ≥0∞, ∫⁻ x, f x ∂n = c * ∫⁻ x, f (e x) ∂m) ∧
    ∀ f : F → ℝ, (Integrable f n ↔ Integrable (fun x => f (e x)) m) ∧ ∫ x, f x ∂n = c * ∫ x, f (e x) ∂m := by
  have emb : MeasurableEmbedding e.toContinuousLinearEquiv := e.toContinuousLinearEquiv.toHomeomorph.measurableEmbedding
  obtain ⟨c, c0, h⟩ : ∃ c : NNReal, 0 < c ∧ n = (c : ℝ≥0∞) • m.map e.toContinuousLinearEquiv :=
    ⟨_, Measure.addHaarScalarFactor_pos_of_isAddHaarMeasure n (m.map e.toContinuousLinearEquiv), Measure.isAddLeftInvariant_eq_smul _ _⟩
  refine ⟨c, c0, fun f => ?_, fun f => ⟨?_, ?_⟩⟩
  --> f : F → ℝ≥0∞  ⊢ ∫⁻ (x : F), f x ∂n = ↑c * ∫⁻ (x : E), f (e x) ∂m
  · rw [h, lintegral_smul_measure, emb.lintegral_map]; /-> ⊢ ↑c • ∫⁻ (a : E), f (e.toContinuousLinearEquiv a) ∂m = ↑c * ∫⁻ (x : E), f (e x) ∂m -/ rfl
  --> f : F → ℝ  ⊢ Integrable f n ↔ Integrable (fun x => f (e x)) m
  · rw [h, integrable_smul_measure (by simpa using c0.ne') (by simp), emb.integrable_map_iff]; /-> ⊢ Integrable (f ∘ ⇑e.toContinuousLinearEquiv) m ↔ Integrable (fun x => f (e x)) m -/ rfl
  --> f : F → ℝ  ⊢ ∫ (x : F), f x ∂n = ↑c * ∫ (x : E), f (e x) ∂m
  · rw [h, integral_smul_measure, emb.integral_map]; /-> ⊢ (↑c).toReal • ∫ (x : E), f (e.toContinuousLinearEquiv x) ∂m = ↑c * ∫ (x : E), f (e x) ∂m -/ rfl

lemma radial [Nontrivial E] : ∃ c : NNReal, 0 < c ∧ ∀ f : ℝ → ℝ≥0∞, Measurable f →
    ∫⁻ x, f ‖x‖ ∂m = c * ∫⁻ r in Ioi 0, .ofReal (r ^ (Module.finrank ℝ E - 1)) * f r := by
  refine ⟨(m.toSphere univ).toNNReal, ENNReal.toNNReal_pos (Measure.measure_univ_ne_zero.2 m.toSphere_ne_zero) (measure_ne_top _ _), fun f hf => ?_⟩
  --> f : ℝ → ℝ≥0∞;  hf : Measurable f  ⊢ ∫⁻ (x : E), f ‖x‖ ∂m = ↑(m.toSphere univ).toNNReal * …
  have h := m.measurePreserving_homeomorphUnitSphereProd.lintegral_comp (f := fun p => f p.2) (by fun_prop)
  --> h : ∫⁻ (a : ↑{0}ᶜ), f ↑((homeomorphUnitSphereProd E) a).2 ∂Measure.comap Subtype.val m = ∫⁻ (b : ↑(Metric.sphere 0 1) × ↑(Ioi 0)), f ↑b.2 ∂m.toSphere.prod (Measure.volumeIoiPow (Module.finrank ℝ E - 1))
  simp only [homeomorphUnitSphereProd_apply_snd_coe] at h
  --> h : ∫⁻ (a : ↑{0}ᶜ), f ‖↑a‖ ∂Measure.comap Subtype.val m = …
  rw [lintegral_subtype_comap (measurableSet_singleton _).compl (fun x => f ‖x‖), restrict_compl_singleton,
    lintegral_prod _ (by fun_prop)] at h
  --> h : ∫⁻ (x : E), f ‖x‖ ∂m = ∫⁻ (x : ↑(Metric.sphere 0 1)), ∫⁻ (y : ↑(Ioi 0)), f ↑(x, y).2 ∂Measure.volumeIoiPow (Module.finrank ℝ E - 1) ∂m.toSphere
  dsimp only at h
  --> h : ∫⁻ (x : E), f ‖x‖ ∂m = ∫⁻ (x : ↑(Metric.sphere 0 1)), ∫⁻ (y : ↑(Ioi 0)), f ↑y ∂… ∂m.toSphere
  rw [h, lintegral_const, ENNReal.coe_toNNReal (measure_ne_top _ _), mul_comm, Measure.volumeIoiPow,
    lintegral_withDensity_eq_lintegral_mul _ (by fun_prop) (by fun_prop), ← lintegral_subtype_comap measurableSet_Ioi]
  --> ⊢ m.toSphere univ * ∫⁻ (a : ↑(Ioi 0)), ((fun r => ENNReal.ofReal (↑r ^ (Module.finrank ℝ E - 1))) * fun y => f ↑y) a ∂Measure.comap Subtype.val volume = m.toSphere univ * ∫⁻ (x : ↑(Ioi 0)), ENNReal.ofReal (↑x ^ (Module.finrank ℝ E - 1)) * f ↑x ∂Measure.comap Subtype.val volume
  rfl
end

abbrev Conf := Fin 3 → Space
def pr (u r v : ℝ) : P := ((u + r - v) / 2, (u + v - r) / 2, (r + v - u) / 2)
def peri (x : Conf) : P := pr ‖x 0 - x 1‖ ‖x 0 - x 2‖ ‖x 1 - x 2‖
def emb (p : Space × Space) : Conf := ![p.1, p.2, 0]
lemma peri_emb (p) : peri (emb p) = pr ‖p.1 - p.2‖ ‖p.1‖ ‖p.2‖ := by simp [peri, emb]
@[fun_prop] lemma peri_cont : Continuous peri := by unfold peri pr; /-> ⊢ Continuous fun x => ((‖x 0 - x 1‖ + ‖x 0 - x 2‖ - ‖x 1 - x 2‖) / 2, (‖x 0 - x 1‖ + ‖x 1 - x 2‖ - ‖x 0 - x 2‖) / 2, (‖x 0 - x 2‖ + ‖x 1 - x 2‖ - ‖x 0 - x 1‖) / 2) -/ fun_prop
@[fun_prop] lemma emb_cont : Continuous emb := by unfold emb; /-> ⊢ Continuous fun p => ![p.1, p.2, 0] -/ fun_prop
lemma dists (x : Conf) : ‖x 0 - x 1‖ = (peri x).1 + (peri x).2.1 ∧ ‖x 0 - x 2‖ = (peri x).1 + (peri x).2.2 ∧
    ‖x 1 - x 2‖ = (peri x).2.1 + (peri x).2.2 := by
  simp only [peri, pr]; /-> ⊢ ‖x 0 - x 1‖ = (‖x 0 - x 1‖ + ‖x 0 - x 2‖ - ‖x 1 - x 2‖) / 2 + (‖x 0 - x 1‖ + ‖x 1 - x 2‖ - ‖x 0 - x 2‖) / 2 ∧ ‖x 0 - x 2‖ = (‖x 0 - x 1‖ + ‖x 0 - x 2‖ - ‖x 1 - x 2‖) / 2 + (‖x 0 - x 2‖ + ‖x 1 - x 2‖ - ‖x 0 - x 1‖) / 2 ∧ ‖x 1 - x 2‖ = (‖x 0 - x 1‖ + ‖x 1 - x 2‖ - ‖x 0 - x 2‖) / 2 + (‖x 0 - x 2‖ + ‖x 1 - x 2‖ - ‖x 0 - x 1‖) / 2 -/ refine ⟨?_, ?_, ?_⟩ <;> ring

def cyl (p : P) : P := pr √((p.1 - p.2.1) ^ 2 + p.2.2 ^ 2) p.1 √(p.2.1 ^ 2 + p.2.2 ^ 2)
def foot (q : P) : ℝ := (q.2.2 * (q.1 + q.2.1 + q.2.2) - q.1 * q.2.1) / (q.1 + q.2.2)
def hsq (q : P) : ℝ := (q.2.1 + q.2.2) * (q.2.1 + q.2.2) - foot q * foot q
def lyc (q : P) : P := (q.1 + q.2.2, foot q, √(hsq q))
lemma hsq_pos {q : P} (h : q ∈ O) : 0 < hsq q := by
  obtain ⟨a, b, c⟩ := mem_O.1 h
  --> a : 0 < q.1;  b : 0 < q.2.1;  c : 0 < q.2.2
  have : hsq q = 4 * q.1 * q.2.1 * q.2.2 * (q.1 + q.2.1 + q.2.2) / (q.1 + q.2.2) ^ 2 := by
    unfold hsq foot; field_simp; /-> ⊢ (q.2.1 + q.2.2) ^ 2 * (q.1 + q.2.2) ^ 2 - (q.2.2 * (q.1 + q.2.1 + q.2.2) - q.2.1 * q.1) ^ 2 = q.2.1 * q.2.2 * q.1 * (q.1 + q.2.1 + q.2.2) * 4 -/ ring
  rw [this]; /-> ⊢ 0 < 4 * q.1 * q.2.1 * q.2.2 * (q.1 + q.2.1 + q.2.2) / (q.1 + q.2.2) ^ 2 -/ positivity
lemma cyl_lyc {q : P} (h : q ∈ O) : cyl (lyc q) = q := by
  obtain ⟨a, b, c⟩ := mem_O.1 h
  --> a : 0 < q.1;  b : 0 < q.2.1;  c : 0 < q.2.2
  have h1 : (q.1 + q.2.2 - foot q) ^ 2 + hsq q = (q.1 + q.2.1) ^ 2 := by unfold hsq foot; field_simp; /-> ⊢ ((q.1 + q.2.2) ^ 2 - (q.2.2 * (q.1 + q.2.1 + q.2.2) - q.1 * q.2.1)) ^ 2 + ((q.1 + q.2.2) ^ 2 * (q.2.1 + q.2.2) ^ 2 - (q.2.2 * (q.1 + q.2.1 + q.2.2) - q.1 * q.2.1) ^ 2) = (q.1 + q.2.2) ^ 2 * (q.1 + q.2.1) ^ 2 -/ ring
  have h2 : foot q ^ 2 + hsq q = (q.2.1 + q.2.2) ^ 2 := by unfold hsq; /-> ⊢ foot q ^ 2 + ((q.2.1 + q.2.2) * (q.2.1 + q.2.2) - foot q * foot q) = (q.2.1 + q.2.2) ^ 2 -/ ring
  simp only [cyl, lyc, Real.sq_sqrt (hsq_pos h).le, h1, h2, Real.sqrt_sq (add_pos a b).le, Real.sqrt_sq (add_pos b c).le, pr]
  --> ⊢ ((q.1 + q.2.1 + (q.1 + q.2.2) - (q.2.1 + q.2.2)) / 2, (q.1 + q.2.1 + (q.2.1 + q.2.2) - (q.1 + q.2.2)) / 2, (q.1 + q.2.2 + (q.2.1 + q.2.2) - (q.1 + q.2.1)) / 2) = q
  ext <;> dsimp only <;> ring
lemma lyc_image : lyc '' O = Ioi 0 ×ˢ univ ×ˢ Ioi 0 := by
  refine Subset.antisymm ?_ ?_
  --> ⊢ lyc '' O ⊆ Ioi 0 ×ˢ univ ×ˢ Ioi 0
  · rintro _ ⟨q, h, rfl⟩; /-> q : P;  h : q ∈ O  ⊢ lyc q ∈ Ioi 0 ×ˢ univ ×ˢ Ioi 0 -/ exact ⟨show 0 < q.1 + q.2.2 from add_pos h.1 h.2.2, trivial, Real.sqrt_pos.2 (hsq_pos h)⟩
  --> ⊢ Ioi 0 ×ˢ univ ×ˢ Ioi 0 ⊆ lyc '' O
  rintro ⟨r, t, h⟩ ⟨r0 : 0 < r, -, h0 : 0 < h⟩
  --> r t h : ℝ;  r0 : 0 < r;  h0 : 0 < h  ⊢ (r, t, h) ∈ lyc '' O
  have hh := pow_pos h0 2
  --> hh : 0 < h ^ 2
  obtain ⟨u, u0, hu⟩ : ∃ u : ℝ, 0 ≤ u ∧ u ^ 2 = (r - t) ^ 2 + h ^ 2 := ⟨_, Real.sqrt_nonneg _, Real.sq_sqrt (by positivity)⟩
  obtain ⟨v, v0, hv⟩ : ∃ u : ℝ, 0 ≤ u ∧ u ^ 2 = t ^ 2 + h ^ 2 := ⟨_, Real.sqrt_nonneg _, Real.sq_sqrt (by positivity)⟩
  have a := abs_lt_of_sq_lt_sq' (a := r - t) (by linarith) u0
  --> a : -u < r - t ∧ r - t < u
  have b := abs_lt_of_sq_lt_sq' (a := t) (by linarith) v0
  --> b : -v < t ∧ t < v
  have c := abs_lt_of_sq_lt_sq' (a := u) (b := v + r) (by nlinarith [b.1]) (by linarith)
  --> c : -(v + r) < u ∧ u < v + r
  have d := abs_lt_of_sq_lt_sq' (a := v) (b := u + r) (by nlinarith [a.1]) (by linarith)
  --> d : -(u + r) < v ∧ v < u + r
  have e1 : (pr u r v).1 + (pr u r v).2.2 = r := by simp only [pr]; /-> ⊢ (u + r - v) / 2 + (r + v - u) / 2 = r -/ ring
  have e2 : foot (pr u r v) = t := by rw [foot, e1, div_eq_iff r0.ne']; simp only [pr]; /-> ⊢ (r + v - u) / 2 * ((u + r - v) / 2 + (u + v - r) / 2 + (r + v - u) / 2) - (u + r - v) / 2 * ((u + v - r) / 2) = t * r -/ linarith
  have e3 : hsq (pr u r v) = h ^ 2 := by rw [hsq, e2]; simp only [pr]; /-> ⊢ ((u + v - r) / 2 + (r + v - u) / 2) * ((u + v - r) / 2 + (r + v - u) / 2) - t * t = h ^ 2 -/ linarith
  refine ⟨pr u r v, ?_, by rw [lyc, e1, e2, e3, Real.sqrt_sq h0.le]⟩
  --> ⊢ pr u r v ∈ O
  simp only [mem_O, pr]; /-> ⊢ 0 < (u + r - v) / 2 ∧ 0 < (u + v - r) / 2 ∧ 0 < (r + v - u) / 2 -/ refine ⟨?_, ?_, ?_⟩ <;> linarith [a.2, b.2, c.2, d.2]
lemma lyc_deriv {q : P} (h : q ∈ O) : ∃ L : P →L[ℝ] P, HasFDerivAt lyc L q ∧ |L.det| * ((lyc q).1 ^ 2 * (lyc q).2.2) = 2 * wt q := by
  obtain ⟨a, b, c⟩ := mem_O.1 h
  --> a : 0 < q.1;  b : 0 < q.2.1;  c : 0 < q.2.2
  obtain ⟨t1, t2, t3, f, e⟩ : ∃ t1 t2 t3, HG foot q t1 t2 t3 ∧ t3 = t1 + t2 + 2 * (q.1 + q.2.1) / (q.1 + q.2.2) :=
    ⟨_, _, _, ((HG.z.mul ((HG.x.add .y).add .z)).sub (HG.x.mul .y)).div (HG.x.add .z) (add_pos a c).ne', by field_simp; ring⟩
  have g : HG hsq q _ _ _ := ((HG.y.add .z).mul (HG.y.add .z)).sub (f.mul f)
  --> g : HG hsq q ((0 + 0) * (q.2.1 + q.2.2) + (q.2.1 + q.2.2) * (0 + 0) - (t1 * foot q + foot q * t1)) ((1 + 0) * (q.2.1 + q.2.2) + (q.2.1 + q.2.2) * (1 + 0) - (t2 * foot q + foot q * t2)) ((0 + 1) * (q.2.1 + q.2.2) + (q.2.1 + q.2.2) * (0 + 1) - (t3 * foot q + foot q * t3))
  have s := Real.sqrt_pos.2 (hsq_pos h)
  --> s : 0 < √(hsq q)
  refine ⟨mat .., (HG.x.add .z).fd.prodMk (f.fd.prodMk (g.comp (Real.hasDerivAt_sqrt (hsq_pos h).ne')).fd), ?_⟩
  --> ⊢ |(mat (1 + 0) (0 + 0) (0 + 1) t1 t2 t3 (1 / (2 * √(hsq q)) * ((0 + 0) * (q.2.1 + q.2.2) + (q.2.1 + q.2.2) * (0 + 0) - (t1 * foot q + foot q * t1))) (1 / (2 * √(hsq q)) * ((1 + 0) * (q.2.1 + q.2.2) + (q.2.1 + q.2.2) * (1 + 0) - (t2 * foot q + foot q * t2))) (1 / (2 * √(hsq q)) * ((0 + 1) * (q.2.1 + q.2.2) + (q.2.1 + q.2.2) * (0 + 1) - (t3 * foot q + foot q * t3)))).det| * ((lyc q).1 ^ 2 * (lyc q).2.2) = 2 * wt q
  rw [show ContinuousLinearMap.det (mat ..) = -(2 * wt q / ((q.1 + q.2.2) ^ 2 * √(hsq q))) by rw [mat_det, e, wt]; field_simp; ring,
    abs_neg, abs_of_pos (by have := wt_pos h; /-> this : 0 < wt q  ⊢ 0 < 2 * wt q / ((q.1 + q.2.2) ^ 2 * √(hsq q)) -/ positivity)]
  --> ⊢ 2 * wt q / ((q.1 + q.2.2) ^ 2 * √(hsq q)) * ((lyc q).1 ^ 2 * (lyc q).2.2) = 2 * wt q
  simp only [lyc]; /-> ⊢ 2 * wt q / ((q.1 + q.2.2) ^ 2 * √(hsq q)) * ((q.1 + q.2.2) ^ 2 * √(hsq q)) = 2 * wt q -/ field_simp

def axis : (ℝ × ℂ) ≃ₗ[ℝ] Space :=
  { toFun := fun p => !₂[p.1, p.2.re, p.2.im], invFun := fun v => (v 0, ⟨v 1, v 2⟩),
    map_add' := fun _ _ => by ext i; fin_cases i <;> simp, map_smul' := fun _ _ => by ext i; /-> i : Fin 3  ⊢ !₂[(x✝¹ • x✝).1, (x✝¹ • x✝).2.re, (x✝¹ • x✝).2.im].ofLp i = ((RingHom.id ℝ) x✝¹ • !₂[x✝.1, x✝.2.re, x✝.2.im]).ofLp i -/ fin_cases i <;> simp,
    left_inv := fun _ => rfl, right_inv := fun v => by ext i; fin_cases i <;> rfl }
lemma axis_norm (p : ℝ × ℂ) : ‖axis p‖ = √(p.1 ^ 2 + ‖p.2‖ ^ 2) := by
  rw [Complex.sq_norm, show axis p = !₂[p.1, p.2.re, p.2.im] from rfl]
  --> ⊢ ‖!₂[p.1, p.2.re, p.2.im]‖ = √(p.1 ^ 2 + Complex.normSq p.2)
  simp [EuclideanSpace.norm_eq, Fin.sum_univ_three, Complex.normSq_apply]; congr 1; /-> ⊢ p.1 ^ 2 + p.2.re ^ 2 + p.2.im ^ 2 = p.1 ^ 2 + (p.2.re * p.2.re + p.2.im * p.2.im) -/ ring

lemma peri_lintegral : ∃ c : NNReal, 0 < c ∧ ∀ F : P → ℝ≥0∞, Measurable F →
    ∫⁻ p, F (peri (emb p)) = c * ∫⁻ q in O, .ofReal (wt q) * F q := by
  obtain ⟨c1, p1, h1⟩ := radial (volume : Measure Space)
  --> c1 : NNReal;  p1 : 0 < c1
  --> h1 : ∀ (f : ℝ → ℝ≥0∞), Measurable f → ∫⁻ (x : Space), f ‖x‖ = ↑c1 * ∫⁻ (r : ℝ) in Ioi 0, ENNReal.ofReal (r ^ (Module.finrank ℝ Space - 1)) * f r
  obtain ⟨c2, p2, h2⟩ := radial (volume : Measure ℂ)
  --> c2 : NNReal;  p2 : 0 < c2
  --> h2 : ∀ (f : ℝ → ℝ≥0∞), Measurable f → ∫⁻ (x : ℂ), f ‖x‖ = ↑c2 * ∫⁻ (r : ℝ) in Ioi 0, ENNReal.ofReal (r ^ (Module.finrank ℝ ℂ - 1)) * f r
  obtain ⟨c3, p3, h3, -⟩ := haar_lin ((volume : Measure ℝ).prod (volume : Measure ℂ)) volume axis
  --> c3 : NNReal;  p3 : 0 < c3
  --> h3 : ∀ (f : Space → ℝ≥0∞), ∫⁻ (x : Space), f x = ↑c3 * ∫⁻ (x : ℝ × ℂ), f (axis x) ∂volume.prod volume
  simp only [finrank_euclideanSpace_fin, Complex.finrank_real_complex, Nat.reduceSub, pow_one] at h1 h2
  --> h1 : ∀ (f : ℝ → ℝ≥0∞), Measurable f → ∫⁻ (x : Space), f ‖x‖ = ↑c1 * ∫⁻ (r : ℝ) in Ioi 0, ENNReal.ofReal (r ^ 2) * f r
  --> h2 : ∀ (f : ℝ → ℝ≥0∞), Measurable f → ∫⁻ (x : ℂ), f ‖x‖ = ↑c2 * ∫⁻ (r : ℝ) in Ioi 0, ENNReal.ofReal r * f r
  refine ⟨c3 * c2 * c1 * 2, by positivity, fun F hF => ?_⟩
  --> F : P → ℝ≥0∞;  hF : Measurable F
  --> ⊢ ∫⁻ (p : Space × Space), F (peri (emb p)) = ↑(c3 * c2 * c1 * 2) * ∫⁻ (q : P) in O, ENNReal.ofReal (wt q) * F q
  have mc : Measurable cyl := by unfold cyl pr; /-> ⊢ Measurable fun p => ((√((p.1 - p.2.1) ^ 2 + p.2.2 ^ 2) + p.1 - √(p.2.1 ^ 2 + p.2.2 ^ 2)) / 2, (√((p.1 - p.2.1) ^ 2 + p.2.2 ^ 2) + √(p.2.1 ^ 2 + p.2.2 ^ 2) - p.1) / 2, (p.1 + √(p.2.1 ^ 2 + p.2.2 ^ 2) - √((p.1 - p.2.1) ^ 2 + p.2.2 ^ 2)) / 2) -/ fun_prop
  have s1 (a : Space) : ∫⁻ b, F (peri (emb (a, b))) = c3 * (c2 * ∫⁻ p in univ ×ˢ Ioi 0, .ofReal p.2 * F (cyl (‖a‖, p))) := by
    obtain ⟨g, hg⟩ : ∃ g : Space ≃ₗᵢ[ℝ] Space, g (axis (‖a‖, 0)) = a := ⟨_, Submodule.reflection_sub (by simp [axis_norm])⟩
    have e (p : ℝ × ℂ) : peri (emb (a, g (axis p))) = cyl (‖a‖, p.1, ‖p.2‖) := by
      have : a - g (axis p) = g (axis ((‖a‖, 0) - p)) := by rw [map_sub, map_sub, hg]
      simp only [peri_emb, this, g.norm_map, axis_norm, cyl]; /-> ⊢ pr √(((‖a‖, 0) - p).1 ^ 2 + ‖((‖a‖, 0) - p).2‖ ^ 2) ‖a‖ √(p.1 ^ 2 + ‖p.2‖ ^ 2) = pr √((‖a‖ - p.1) ^ 2 + ‖p.2‖ ^ 2) ‖a‖ √(p.1 ^ 2 + ‖p.2‖ ^ 2) -/ simp
    rw [← g.measurePreserving.lintegral_comp (by fun_prop), h3]
    --> ⊢ ↑c3 * ∫⁻ (x : ℝ × ℂ), F (peri (emb (a, g (axis x)))) ∂volume.prod volume = …
    simp only [e]
    --> ⊢ ↑c3 * ∫⁻ (x : ℝ × ℂ), F (cyl (‖a‖, x.1, ‖x.2‖)) ∂volume.prod volume = …
    rw [lintegral_prod _ (by fun_prop), Measure.volume_eq_prod, ← Measure.prod_restrict, lintegral_prod _ (by fun_prop),
      Measure.restrict_univ, ← lintegral_const_mul' c2 _ (by simp)]
    --> ⊢ ↑c3 * ∫⁻ (x : ℝ) (y : ℂ), F (cyl (‖a‖, (x, y).1, ‖(x, y).2‖)) = ↑c3 * ∫⁻ (a_1 : ℝ), ↑c2 * ∫⁻ (y : ℝ) in Ioi 0, ENNReal.ofReal (a_1, y).2 * F (cyl (‖a‖, a_1, y))
    congr 1; /-> ⊢ ∫⁻ (x : ℝ) (y : ℂ), F (cyl (‖a‖, (x, y).1, ‖(x, y).2‖)) = ∫⁻ (a_1 : ℝ), ↑c2 * ∫⁻ (y : ℝ) in Ioi 0, ENNReal.ofReal (a_1, y).2 * F (cyl (‖a‖, a_1, y)) -/ exact lintegral_congr fun t => h2 (fun h => F (cyl (‖a‖, t, h))) (by fun_prop)
  have s2 : ∫⁻ r in Ioi 0, .ofReal (r ^ 2) * ∫⁻ p in univ ×ˢ Ioi 0, .ofReal p.2 * F (cyl (r, p))
      = ∫⁻ p in lyc '' O, .ofReal (p.1 ^ 2 * p.2.2) * F (cyl p) := by
    rw [lyc_image, Measure.volume_eq_prod ℝ (ℝ × ℝ), ← Measure.prod_restrict, lintegral_prod _ (by fun_prop)]
    --> ⊢ … = ∫⁻ (x : ℝ) in Ioi 0, ∫⁻ (y : ℝ × ℝ) in univ ×ˢ Ioi 0, ENNReal.ofReal ((x, y).1 ^ 2 * (x, y).2.2) * F (cyl (x, y))
    refine lintegral_congr fun r => ?_
    --> r : ℝ
    --> ⊢ … = ∫⁻ (y : ℝ × ℝ) in univ ×ˢ Ioi 0, ENNReal.ofReal ((r, y).1 ^ 2 * (r, y).2.2) * F (cyl (r, y))
    rw [← lintegral_const_mul' _ _ (by simp)]
    --> ⊢ ∫⁻ (a : ℝ × ℝ) in univ ×ˢ Ioi 0, ENNReal.ofReal (r ^ 2) * (ENNReal.ofReal a.2 * F (cyl (r, a))) = …
    simp only [ENNReal.ofReal_mul (sq_nonneg r), mul_assoc]
  choose! L hL hd using @lyc_deriv
  --> L : {q : P} → P →L[ℝ] P;  hL : ∀ {q : P}, q ∈ O → HasFDerivAt lyc L q
  --> hd : ∀ {q : P}, q ∈ O → |L.det| * ((lyc q).1 ^ 2 * (lyc q).2.2) = 2 * wt q
  rw [Measure.volume_eq_prod Space, lintegral_prod _ (by fun_prop)]
  --> ⊢ ∫⁻ (x : Space) (y : Space), F (peri (emb (x, y))) = …
  simp only [s1]
  --> ⊢ ∫⁻ (x : Space), ↑c3 * (↑c2 * ∫⁻ (p : ℝ × ℝ) in univ ×ˢ Ioi 0, ENNReal.ofReal p.2 * F (cyl (‖x‖, p))) = …
  rw [lintegral_const_mul' _ _ (by simp), lintegral_const_mul' _ _ (by simp),
    h1 (fun r => ∫⁻ p in univ ×ˢ Ioi 0, .ofReal p.2 * F (cyl (r, p))) (Measurable.lintegral_prod_right' (f := fun p : P => .ofReal p.2.2 * F (cyl p)) (by fun_prop)), s2,
    lintegral_image_eq_lintegral_abs_det_fderiv_mul volume O_meas (fun q h => (hL h).hasFDerivWithinAt)
      (LeftInvOn.injOn fun q h => cyl_lyc h),
    setLIntegral_congr_fun O_meas (g := fun q => 2 * (.ofReal (wt q) * F q)) fun q h => by
      --> q : P;  h : q ∈ O
      --> ⊢ ENNReal.ofReal |L.det| * (ENNReal.ofReal ((lyc q).1 ^ 2 * (lyc q).2.2) * F (cyl (lyc q))) = (fun q => 2 * (ENNReal.ofReal (wt q) * F q)) q
      rw [← mul_assoc, ← ENNReal.ofReal_mul (abs_nonneg _), hd h, cyl_lyc h]; /-> ⊢ ENNReal.ofReal (2 * wt q) * F q = (fun q => 2 * (ENNReal.ofReal (wt q) * F q)) q -/ simp [mul_assoc],
    lintegral_const_mul' _ _ (by simp)]
  --> ⊢ ↑c3 * (↑c2 * (↑c1 * (2 * ∫⁻ (a : P) in O, ENNReal.ofReal (wt a) * F a ∂volume))) = …
  push_cast; /-> ⊢ … = ↑c3 * ↑c2 * ↑c1 * 2 * ∫⁻ (a : P) in O, ENNReal.ofReal (wt a) * F a -/ ring

lemma peri_integral : ∃ c : ℝ, 0 < c ∧ ∀ (H : Space × Space → ℝ) (F : P → ℝ), Measurable F →
    (∀ p, peri (emb p) ∈ O → wt (peri (emb p)) * H p = F (peri (emb p))) →
    (Integrable H ↔ IntegrableOn F O) ∧ ∫ p, H p = c * ∫ q in O, F q := by
  obtain ⟨c, c0, h⟩ := peri_lintegral
  --> c : NNReal;  c0 : 0 < c
  --> h : ∀ (F : P → ℝ≥0∞), Measurable F → ∫⁻ (p : Space × Space), F (peri (emb p)) = ↑c * ∫⁻ (q : P) in O, ENNReal.ofReal (wt q) * F q
  have mp : Measurable fun p => peri (emb p) := by fun_prop
  have e : volume.map (fun p => peri (emb p)) = (c : ℝ≥0∞) • (volume.restrict O).withDensity fun q => .ofReal (wt q) :=
    Measure.ext_of_lintegral _ fun F hF => by
      --> F : P → ℝ≥0∞;  hF : Measurable F
      --> ⊢ ∫⁻ (a : P), F a ∂Measure.map (fun p => peri (emb p)) volume = ∫⁻ (a : P), F a ∂↑c • (volume.restrict O).withDensity fun q => ENNReal.ofReal (wt q)
      rw [lintegral_map hF mp, h F hF, lintegral_smul_measure, lintegral_withDensity_eq_lintegral_mul _ (by fun_prop) hF]; /-> ⊢ ↑c * ∫⁻ (q : P) in O, ENNReal.ofReal (wt q) * F q = ↑c • ∫⁻ (a : P) in O, ((fun q => ENNReal.ofReal (wt q)) * F) a ∂volume -/ rfl
  refine ⟨c, c0, fun H F hF k => ?_⟩
  --> H : Space × Space → ℝ;  F : P → ℝ;  hF : Measurable F
  --> k : ∀ (p : Space × Space), peri (emb p) ∈ O → wt (peri (emb p)) * H p = F (peri (emb p))
  --> ⊢ (Integrable H volume ↔ IntegrableOn F O volume) ∧ ∫ (p : Space × Space), H p = ↑c * ∫ (q : P) in O, F q
  have a : H =ᵐ[volume] (fun q => F q / wt q) ∘ fun p => peri (emb p) := by
    have : ∀ᵐ q ∂volume.map (fun p => peri (emb p)), q ∈ O := by
      rw [e]; /-> ⊢ ∀ᵐ (q : P) ∂↑c • (volume.restrict O).withDensity fun q => ENNReal.ofReal (wt q), q ∈ O -/ exact Measure.ae_smul_measure ((withDensity_absolutelyContinuous _ _).ae_le (ae_restrict_mem O_meas)) _
    filter_upwards [ae_of_ae_map mp.aemeasurable this] with p hp
    --> p : Space × Space;  hp : peri (emb p) ∈ O  ⊢ H p = ((fun q => F q / wt q) ∘ fun p => peri (emb p)) p
    simp only [Function.comp, ← k p hp]; have := wt_pos hp; /-> this : 0 < wt (peri (emb p))  ⊢ H p = wt (peri (emb p)) * H p / wt (peri (emb p)) -/ field_simp
  have b : EqOn (fun q => (ENNReal.ofReal (wt q)).toReal • (F q / wt q)) F O := fun q hq => by
    --> q : P;  hq : q ∈ O  ⊢ (fun q => (ENNReal.ofReal (wt q)).toReal • (F q / wt q)) q = F q
    have := wt_pos hq; simp only [ENNReal.toReal_ofReal this.le, smul_eq_mul]; /-> this : 0 < wt q  ⊢ wt q * (F q / wt q) = F q -/ field_simp
  have mF : Measurable fun q => F q / wt q := by fun_prop
  constructor
  --> ⊢ Integrable H volume ↔ IntegrableOn F O volume
  · rw [integrable_congr a, ← integrable_map_measure mF.aestronglyMeasurable mp.aemeasurable, e,
      integrable_smul_measure (by simpa using c0.ne') (by simp), integrable_withDensity_iff_integrable_smul' (by fun_prop) (by simp)]
    --> ⊢ Integrable (fun x => (ENNReal.ofReal (wt x)).toReal • (F x / wt x)) (volume.restrict O) ↔ IntegrableOn F O volume
    exact integrableOn_congr_fun b O_meas
  --> ⊢ ∫ (p : Space × Space), H p = ↑c * ∫ (q : P) in O, F q
  · rw [integral_congr_ae a, Function.comp_def, ← integral_map mp.aemeasurable mF.aestronglyMeasurable, e, integral_smul_measure,
      integral_withDensity_eq_integral_toReal_smul (by fun_prop) (by simp), setIntegral_congr_fun O_meas b]; /-> ⊢ (↑c).toReal • ∫ (x : P) in O, F x ∂volume = ↑c * ∫ (q : P) in O, F q -/ rfl

def shear (s t : ℝ) : ((Space × Space) × Space) ≃ₗ[ℝ] Conf :=
  { toFun := fun p i => emb p.1 i + (p.2 - s • p.1.1 - t • p.1.2),
    invFun := fun x => ((x 0 - x 2, x 1 - x 2), s • x 0 + t • x 1 + (1 - s - t) • x 2),
    map_add' := fun _ _ => by funext i; /-> i : Fin 3  ⊢ emb (x✝¹ + x✝).1 i + ((x✝¹ + x✝).2 - s • (x✝¹ + x✝).1.1 - t • (x✝¹ + x✝).1.2) = ((fun i => emb x✝¹.1 i + (x✝¹.2 - s • x✝¹.1.1 - t • x✝¹.1.2)) + fun i => emb x✝.1 i + (x✝.2 - s • x✝.1.1 - t • x✝.1.2)) i -/ fin_cases i <;> simp [emb] <;> module,
    map_smul' := fun _ _ => by funext i; /-> i : Fin 3  ⊢ emb (x✝¹ • x✝).1 i + ((x✝¹ • x✝).2 - s • (x✝¹ • x✝).1.1 - t • (x✝¹ • x✝).1.2) = ((RingHom.id ℝ) x✝¹ • fun i => emb x✝.1 i + (x✝.2 - s • x✝.1.1 - t • x✝.1.2)) i -/ fin_cases i <;> simp [emb] <;> module,
    left_inv := fun _ => by refine Prod.ext ?_ ?_ <;> simp [emb]; /-> ⊢ s • x✝.1.1 + s • (x✝.2 - s • x✝.1.1 - t • x✝.1.2) + (t • x✝.1.2 + t • (x✝.2 - s • x✝.1.1 - t • x✝.1.2)) + (1 - s - t) • (x✝.2 - s • x✝.1.1 - t • x✝.1.2) = x✝.2 -/ module,
    right_inv := fun v => by funext i; fin_cases i <;> simp [emb] <;> module }
lemma shear_apply (s t p) : shear s t p = fun i => emb p.1 i + (p.2 - s • p.1.1 - t • p.1.2) := rfl

lemma pot_peri (E : ℝ) {x : Conf} (h : peri x ∈ O) : potential ![1, 1, -1] x = vw E (peri x) / wt (peri x) + E := by
  obtain ⟨a, b, c⟩ := mem_O.1 h; obtain ⟨d, e, f⟩ := dists x
  --> a : 0 < (peri x).1;  b : 0 < (peri x).2.1;  c : 0 < (peri x).2.2
  --> d : ‖x 0 - x 1‖ = (peri x).1 + (peri x).2.1;  e : ‖x 0 - x 2‖ = (peri x).1 + (peri x).2.2
  --> f : ‖x 1 - x 2‖ = (peri x).2.1 + (peri x).2.2
  rw [norm_sub_rev] at d e f
  --> d : ‖x 1 - x 0‖ = (peri x).1 + (peri x).2.1;  e : ‖x 2 - x 0‖ = (peri x).1 + (peri x).2.2
  --> f : ‖x 2 - x 1‖ = (peri x).2.1 + (peri x).2.2
  have i0 : Finset.Iio (0 : Fin 3) = ∅ := by decide
  have i1 : Finset.Iio (1 : Fin 3) = {0} := by decide
  have i2 : Finset.Iio (2 : Fin 3) = {0, 1} := by decide
  simp only [potential, Fin.sum_univ_three, i0, i1, i2]
  --> ⊢ ∑ x_1 ∈ ∅, ![1, 1, -1] 0 * ![1, 1, -1] x_1 / ‖x 0 - x x_1‖ + ∑ x_1 ∈ {0}, ![1, 1, -1] 1 * ![1, 1, -1] x_1 / ‖x 1 - x x_1‖ + ∑ x_1 ∈ {0, 1}, ![1, 1, -1] 2 * ![1, 1, -1] x_1 / ‖x 2 - x x_1‖ = vw E (peri x) / wt (peri x) + E
  simp [d, e, f, vw, wt]; field_simp; ring

def muOf (m : Fin 3 → ℝ) : P := (1 / (2 * m 0), 1 / (2 * m 1), 1 / (2 * m 2))
lemma muOf_pos {m : Fin 3 → ℝ} (h : ∀ i, 0 < m i) : muOf m ∈ O := by
  simp [mem_O, muOf, h]

lemma kinetic_of (m : Fin 3 → ℝ) {f : Conf → ℝ} {L : Conf →L[ℝ] ℝ} {x : Conf} (h : HasFDerivAt f L x) (p0 p1 p2 : Space)
    (e : ∀ v, L v = ⟪p0, v 0⟫ + ⟪p1, v 1⟫ + ⟪p2, v 2⟫) :
    kinetic m f x = ⟪p0, p0⟫ / (2 * m 0) + ⟪p1, p1⟫ / (2 * m 1) + ⟪p2, p2⟫ / (2 * m 2) := by
  simp [kinetic, h.fderiv, e, Fin.sum_univ_three, EuclideanSpace.inner_single_right, EuclideanSpace.norm_sq_eq]; ring

lemma dist_deriv {x : Conf} {i j : Fin 3} {r : ℝ} (e : ‖x i - x j‖ = r) (h : 0 < r) :
    ∃ L : Conf →L[ℝ] ℝ, HasFDerivAt (fun x : Conf => ‖x i - x j‖) L x ∧ ∀ v, L v = ⟪x i - x j, v i - v j⟫ / r := by
  subst e
  --> h : 0 < ‖x i - x j‖
  --> ⊢ ∃ L, HasFDerivAt (fun x => ‖x i - x j‖) L x ∧ ∀ (v : Conf), L v = ⟪x i - x j, v i - v j⟫ / ‖x i - x j‖
  have := (((hasFDerivAt_apply (𝕜 := ℝ) i x).fun_sub (hasFDerivAt_apply j x)).norm_sq).sqrt (by positivity)
  --> this : HasFDerivAt (fun y => √(‖y i - y j‖ ^ 2)) ((1 / (2 * √(‖x i - x j‖ ^ 2))) • 2 • (innerSL ℝ) (x i - x j) ∘SL (ContinuousLinearMap.proj i - ContinuousLinearMap.proj j)) x
  simp only [Real.sqrt_sq (norm_nonneg _)] at this
  --> this : HasFDerivAt (fun y => ‖y i - y j‖) ((1 / (2 * ‖x i - x j‖)) • …) x
  refine ⟨_, this, fun v => ?_⟩
  --> v : Conf
  --> ⊢ ((1 / (2 * ‖x i - x j‖)) • 2 • (innerSL ℝ) (x i - x j) ∘SL (ContinuousLinearMap.proj i - ContinuousLinearMap.proj j)) v = …
  simp [inner_sub_left, inner_sub_right]; /-> ⊢ ‖x i - x j‖⁻¹ * 2⁻¹ * (2 * (⟪x i, v i⟫ - ⟪x j, v i⟫ - (⟪x i, v j⟫ - ⟪x j, v j⟫))) = (⟪x i, v i⟫ - ⟪x j, v i⟫ - (⟪x i, v j⟫ - ⟪x j, v j⟫)) / ‖x i - x j‖ -/ field_simp

lemma peri_deriv (m : Fin 3 → ℝ) {u : P → ℝ} {x : Conf} {a b c : ℝ} (hx : peri x ∈ O) (h : HG u (peri x) a b c) :
    ∃ (L : Conf →L[ℝ] ℝ) (p0 p1 : Space), HasFDerivAt (fun x => u (peri x)) L x ∧
      (∀ v, L v = ⟪p0, v 0⟫ + ⟪p1, v 1⟫ + ⟪-(p0 + p1), v 2⟫) ∧
      wt (peri x) * (⟪p0, p0⟫ / (2 * m 0) + ⟪p1, p1⟫ / (2 * m 1) + ⟪-(p0 + p1), -(p0 + p1)⟫ / (2 * m 2))
        = T (muOf m) (peri x) a b c a b c := by
  obtain ⟨x0, y0, z0⟩ := mem_O.1 hx; obtain ⟨d, e, f⟩ := dists x
  --> x0 : 0 < (peri x).1;  y0 : 0 < (peri x).2.1;  z0 : 0 < (peri x).2.2
  --> d : ‖x 0 - x 1‖ = (peri x).1 + (peri x).2.1;  e : ‖x 0 - x 2‖ = (peri x).1 + (peri x).2.2
  --> f : ‖x 1 - x 2‖ = (peri x).2.1 + (peri x).2.2
  obtain ⟨L1, h1, e1⟩ := dist_deriv d (by positivity)
  --> L1 : Conf →L[ℝ] ℝ;  h1 : HasFDerivAt (fun x => ‖x 0 - x 1‖) L1 x
  --> e1 : ∀ (v : Conf), L1 v = ⟪x 0 - x 1, v 0 - v 1⟫ / ((peri x).1 + (peri x).2.1)
  obtain ⟨L2, h2, e2⟩ := dist_deriv e (by positivity)
  --> L2 : Conf →L[ℝ] ℝ;  h2 : HasFDerivAt (fun x => ‖x 0 - x 2‖) L2 x
  --> e2 : ∀ (v : Conf), L2 v = ⟪x 0 - x 2, v 0 - v 2⟫ / ((peri x).1 + (peri x).2.2)
  obtain ⟨L3, h3, e3⟩ := dist_deriv f (by positivity)
  --> L3 : Conf →L[ℝ] ℝ;  h3 : HasFDerivAt (fun x => ‖x 1 - x 2‖) L3 x
  --> e3 : ∀ (v : Conf), L3 v = ⟪x 1 - x 2, v 1 - v 2⟫ / ((peri x).2.1 + (peri x).2.2)
  have hp : HasFDerivAt peri _ x := (((h1.fun_add h2).fun_sub h3).mul_const (2⁻¹ : ℝ)).prodMk
    ((((h1.fun_add h3).fun_sub h2).mul_const (2⁻¹ : ℝ)).prodMk (((h2.fun_add h3).fun_sub h1).mul_const (2⁻¹ : ℝ)))
  --> hp : HasFDerivAt peri ((2⁻¹ • (L1 + L2 - L3)).prod ((2⁻¹ • (L1 + L3 - L2)).prod (2⁻¹ • (L2 + L3 - L1)))) x
  have hc := h.fd.comp x hp
  --> hc : HasFDerivAt (u ∘ peri) (lin a b c ∘SL (2⁻¹ • (L1 + L2 - L3)).prod ((2⁻¹ • (L1 + L3 - L2)).prod (2⁻¹ • (L2 + L3 - L1)))) x
  rw [← sub_sub_sub_cancel_right (x 0) (x 1) (x 2)] at d e1
  --> d : ‖x 0 - x 2 - (x 1 - x 2)‖ = (peri x).1 + (peri x).2.1
  --> e1 : ∀ (v : Conf), L1 v = ⟪x 0 - x 2 - (x 1 - x 2), v 0 - v 1⟫ / ((peri x).1 + (peri x).2.1)
  generalize x 0 - x 2 = A at d e e1 e2; generalize x 1 - x 2 = B at d f e1 e3
  --> A : Space;  e : ‖A‖ = (peri x).1 + (peri x).2.2
  --> e2 : ∀ (v : Conf), L2 v = ⟪A, v 0 - v 2⟫ / ((peri x).1 + (peri x).2.2);  B : Space
  --> d : ‖A - B‖ = (peri x).1 + (peri x).2.1;  f : ‖B‖ = (peri x).2.1 + (peri x).2.2
  --> e1 : ∀ (v : Conf), L1 v = ⟪A - B, v 0 - v 1⟫ / ((peri x).1 + (peri x).2.1)
  --> e3 : ∀ (v : Conf), L3 v = ⟪B, v 1 - v 2⟫ / ((peri x).2.1 + (peri x).2.2)
  generalize peri x = q at x0 y0 z0 d e f e1 e2 e3 ⊢
  --> q : P;  x0 : 0 < q.1;  y0 : 0 < q.2.1;  z0 : 0 < q.2.2;  d : ‖A - B‖ = q.1 + q.2.1
  --> e : ‖A‖ = q.1 + q.2.2;  f : ‖B‖ = q.2.1 + q.2.2
  --> e1 : ∀ (v : Conf), L1 v = ⟪A - B, v 0 - v 1⟫ / (q.1 + q.2.1)
  --> e2 : ∀ (v : Conf), L2 v = ⟪A, v 0 - v 2⟫ / (q.1 + q.2.2)
  --> e3 : ∀ (v : Conf), L3 v = ⟪B, v 1 - v 2⟫ / (q.2.1 + q.2.2)
  --> ⊢ ∃ L p0 p1, … ∧ … ∧ wt q * … = T (muOf m) q a b c a b c
  refine ⟨_, ((a + b - c) / 2 / (q.1 + q.2.1)) • (A - B) + ((a - b + c) / 2 / (q.1 + q.2.2)) • A,
    ((a + b - c) / 2 / (q.1 + q.2.1)) • (B - A) + ((b + c - a) / 2 / (q.2.1 + q.2.2)) • B, hc, fun v => ?_, ?_⟩
  --> v : Conf  ⊢ (long)
  · simp [e1, e2, e3, inner_add_left, inner_sub_left, inner_sub_right, inner_smul_left]; ring
  · have aa : ⟪A, A⟫ = (q.1 + q.2.2) ^ 2 := by rw [real_inner_self_eq_norm_sq, e]
    have bb : ⟪B, B⟫ = (q.2.1 + q.2.2) ^ 2 := by rw [real_inner_self_eq_norm_sq, f]
    have ab : ⟪A, B⟫ = ((q.1 + q.2.2) ^ 2 + (q.2.1 + q.2.2) ^ 2 - (q.1 + q.2.1) ^ 2) / 2 := by
      rw [← d, ← e, ← f, norm_sub_sq_real]; /-> ⊢ ⟪A, B⟫ = (‖A‖ ^ 2 + ‖B‖ ^ 2 - (‖A‖ ^ 2 - 2 * ⟪A, B⟫ + ‖B‖ ^ 2)) / 2 -/ ring
    simp only [inner_neg_left, inner_neg_right, inner_add_left, inner_add_right, inner_sub_left, inner_sub_right,
      real_inner_smul_left, real_inner_smul_right, real_inner_comm A B, aa, bb, ab, T, muOf, sm, wt, div_eq_mul_inv _ (2 * m _)]
    generalize (2 * m 0)⁻¹ = m0, (2 * m 1)⁻¹ = m1, (2 * m 2)⁻¹ = m2
    --> m0 m1 m2 : ℝ  ⊢ (long)
    field_simp; ring

end TB
end

/-! ## Averaging the density over rigid motions reduces the lower bound to the octant -/
noncomputable section
namespace TB
open Set Filter Topology
open scoped RealInnerProductSpace

instance : ContinuousStar (Space →L[ℝ] Space) := ⟨(ContinuousLinearMap.adjoint (𝕜 := ℝ) (E := Space) (F := Space)).continuous⟩
def Rot : Type := unitary (Space →L[ℝ] Space)
instance : Group Rot := inferInstanceAs (Group (unitary (Space →L[ℝ] Space)))
instance : MetricSpace Rot := inferInstanceAs (MetricSpace (unitary (Space →L[ℝ] Space)))
instance : IsTopologicalGroup Rot := inferInstanceAs (IsTopologicalGroup (unitary (Space →L[ℝ] Space)))
instance : CompactSpace Rot := …  -- left out, as it's much like another proof
instance : MeasurableSpace Rot := borel _
instance : BorelSpace Rot := ⟨rfl⟩
def haar : Measure Rot := Measure.haarMeasure ⊤
instance : IsProbabilityMeasure haar := ⟨Measure.haarMeasure_self⟩
instance : haar.IsMulLeftInvariant := by unfold haar; infer_instance
def toIso : Rot ≃* (Space ≃ₗᵢ[ℝ] Space) := Unitary.linearIsometryEquiv
def rot (g : Rot) : Space ≃ₗᵢ[ℝ] Space := toIso g⁻¹
def ro (g : Rot) (v : Space) : Space := rot g v
@[fun_prop] lemma ro_cont : Continuous fun p : Rot × Space => ro p.1 p.2 := by
  have : Continuous fun g : Rot => (g.1 : Space →L[ℝ] Space) := continuous_subtype_val
  exact (this.comp continuous_fst.inv).clm_apply continuous_snd

def act (ω : Rot × Space) (x : Conf) : Conf := fun i => ro ω.1 (x i) + ω.2
@[fun_prop] lemma act_cont : Continuous fun p : (Rot × Space) × Conf => act p.1 p.2 := by unfold act; /-> ⊢ Continuous fun p i => ro p.1.1 (p.2 i) + p.1.2 -/ fun_prop
lemma peri_act (ω x) : peri (act ω x) = peri x := by
  simp only [peri, act, ro, add_sub_add_right_eq_sub, ← map_sub, LinearIsometryEquiv.norm_map]
def av (F : Conf → ℝ) (x : Conf) : ℝ := ∫ ω, F (act ω x) ∂haar.prod volume

lemma congruent {x y : Conf} (h : peri x = peri y) : ∃ ω, y = act ω x := by
  obtain ⟨a, b, c⟩ := dists x; obtain ⟨a', b', c'⟩ := dists y
  --> a : ‖x 0 - x 1‖ = (peri x).1 + (peri x).2.1;  b : ‖x 0 - x 2‖ = (peri x).1 + (peri x).2.2
  --> c : ‖x 1 - x 2‖ = (peri x).2.1 + (peri x).2.2;  a' : ‖y 0 - y 1‖ = (peri y).1 + (peri y).2.1
  --> b' : ‖y 0 - y 2‖ = (peri y).1 + (peri y).2.2;  c' : ‖y 1 - y 2‖ = (peri y).2.1 + (peri y).2.2
  rw [h] at a b c; rw [← a'] at a; rw [← b'] at b; rw [← c'] at c
  --> a : ‖x 0 - x 1‖ = ‖y 0 - y 1‖;  b : ‖x 0 - x 2‖ = ‖y 0 - y 2‖;  c : ‖x 1 - x 2‖ = ‖y 1 - y 2‖
  obtain ⟨g, hA, hB⟩ : ∃ g : Space ≃ₗᵢ[ℝ] Space, g (x 0 - x 2) = y 0 - y 2 ∧ g (x 1 - x 2) = y 1 - y 2 := by
    suffices k : ∀ A B A' B' : Space, ‖A - B‖ = ‖A' - B'‖ → ‖A‖ = ‖A'‖ → ‖B‖ = ‖B'‖ → ∃ g : Space ≃ₗᵢ[ℝ] Space, g A = A' ∧ g B = B' from
      k _ _ _ _ (by simp only [sub_sub_sub_cancel_right]; exact a) b c
    --> ⊢ ∀ (A B A' B' : Space), ‖A - B‖ = ‖A' - B'‖ → ‖A‖ = ‖A'‖ → ‖B‖ = ‖B'‖ → ∃ g, g A = A' ∧ g B = B'
    clear a b c a' b' c'
    intro A B A' B' a b c
    --> A B A' B' : Space;  a : ‖A - B‖ = ‖A' - B'‖;  b : ‖A‖ = ‖A'‖;  c : ‖B‖ = ‖B'‖
    obtain ⟨g, hg⟩ : ∃ g : Space ≃ₗᵢ[ℝ] Space, g A = A' := ⟨_, Submodule.reflection_sub b⟩
    refine ⟨g.trans (ℝ ∙ (g B - B'))ᗮ.reflection, ?_, by rw [LinearIsometryEquiv.trans_apply]; /-> ⊢ (ℝ ∙ (g B - B'))ᗮ.reflection (g B) = B' -/ exact Submodule.reflection_sub (by simpa using c)⟩
    --> ⊢ (g.trans (ℝ ∙ (g B - B'))ᗮ.reflection) A = A'
    rw [LinearIsometryEquiv.trans_apply, hg]
    --> ⊢ (ℝ ∙ (g B - B'))ᗮ.reflection A' = A'
    apply Submodule.reflection_mem_subspace_eq_self
    --> ⊢ A' ∈ (ℝ ∙ (g B - B'))ᗮ
    have : ⟪A', g B⟫ = ⟪A, B⟫ := by rw [← hg, g.inner_map_map]
    rw [Submodule.mem_orthogonal_singleton_iff_inner_left, inner_sub_right, this]
    --> ⊢ ⟪A, B⟫ - ⟪A', B'⟫ = 0
    have h1 := norm_sub_sq_real A B; have h2 := norm_sub_sq_real A' B'
    --> h1 : ‖A - B‖ ^ 2 = ‖A‖ ^ 2 - 2 * ⟪A, B⟫ + ‖B‖ ^ 2
    --> h2 : ‖A' - B'‖ ^ 2 = ‖A'‖ ^ 2 - 2 * ⟪A', B'⟫ + ‖B'‖ ^ 2
    rw [a, b, c] at h1; /-> h1 : ‖A' - B'‖ ^ 2 = ‖A'‖ ^ 2 - 2 * ⟪A, B⟫ + ‖B'‖ ^ 2 -/ linarith
  refine ⟨((toIso.symm g)⁻¹, y 2 - g (x 2)), funext fun i => ?_⟩
  --> i : Fin 3  ⊢ y i = act ((toIso.symm g)⁻¹, y 2 - g (x 2)) x i
  rw [map_sub] at hA hB
  --> hA : g (x 0) - g (x 2) = y 0 - y 2;  hB : g (x 1) - g (x 2) = y 1 - y 2
  fin_cases i <;> simp [act, ro, rot]
  --> ⊢ y 0 = g (x 0) + (y 2 - g (x 2))
  · linear_combination (norm := module) -hA
  --> ⊢ y 1 = g (x 1) + (y 2 - g (x 2))
  · linear_combination (norm := module) -hB

section
variable {K : Set Conf} (hK : IsCompact K)
include hK
lemma dom {E : Type} [NormedAddCommGroup E] (Φ : Conf → Rot × Space → E) (c : Continuous fun p : Conf × Rot × Space => Φ p.1 p.2)
    (z : ∀ x ω, act ω x ∉ K → Φ x ω = 0) (x0 : Conf) :
    ∃ b, Integrable b (haar.prod volume) ∧ ∀ ω, ∀ x ∈ Metric.closedBall x0 1, ‖Φ x ω‖ ≤ b ω := by
  have cb := isCompact_closedBall x0 1
  --> cb : IsCompact (Metric.closedBall x0 1)
  obtain ⟨S, cS, hS⟩ : ∃ S : Set (Rot × Space), IsCompact S ∧ ∀ ω, ∀ x ∈ Metric.closedBall x0 1, act ω x ∈ K → ω ∈ S :=
    ⟨_, ((isCompact_univ (X := Rot)).prod (cb.prod hK)).image (f := fun p => (p.1, p.2.2 0 - ro p.1 (p.2.1 0))) (by fun_prop),
      fun ω x hx h => ⟨(ω.1, x, act ω x), ⟨trivial, hx, h⟩, by simp [act]⟩⟩
  obtain ⟨C, hC⟩ := (cb.prod cS).exists_bound_of_continuousOn c.continuousOn
  --> C : ℝ;  hC : ∀ x ∈ Metric.closedBall x0 1 ×ˢ S, ‖Φ x.1 x.2‖ ≤ C
  refine ⟨S.indicator fun _ => C, (integrable_indicator_iff cS.measurableSet).2 (integrableOn_const cS.measure_ne_top), fun ω x hx => ?_⟩
  --> ω : Rot × Space;  x : Conf;  hx : x ∈ Metric.closedBall x0 1  ⊢ ‖Φ x ω‖ ≤ S.indicator (fun x => C) ω
  by_cases h : ω ∈ S
  --> h : ω ∈ S
  · rw [indicator_of_mem h]; /-> ⊢ ‖Φ x ω‖ ≤ C -/ exact hC (x, ω) ⟨hx, h⟩
  --> h : ω ∉ S
  · rw [indicator_of_notMem h, z x ω (mt (hS ω x hx) h), norm_zero]
lemma orbit_int {E : Type} [NormedAddCommGroup E] (Φ : Conf → Rot × Space → E) (c : Continuous fun p : Conf × Rot × Space => Φ p.1 p.2)
    (z : ∀ x ω, act ω x ∉ K → Φ x ω = 0) (x : Conf) : Integrable (fun ω => Φ x ω) (haar.prod volume) := by
  obtain ⟨b, i, h⟩ := dom hK Φ c z x
  --> b : Rot × Space → ℝ;  i : Integrable b (haar.prod volume)
  --> h : ∀ (ω : Rot × Space), ∀ x_1 ∈ Metric.closedBall x 1, ‖Φ x_1 ω‖ ≤ b ω
  exact i.mono' (c.comp (Continuous.prodMk_right x)).aestronglyMeasurable (.of_forall fun ω => h ω x (by simp))
variable {F : Conf → ℝ} (c : Continuous F) (z : ∀ x ∉ K, F x = 0)
include c z
lemma av_int (x) : Integrable (fun ω => F (act ω x)) (haar.prod volume) :=
  orbit_int hK (fun x ω => F (act ω x)) (by fun_prop) (fun _ _ => z _) x
lemma av_cont : Continuous (av F) := continuous_iff_continuousAt.2 fun x => by
  --> ⊢ ContinuousAt (av F) x
  obtain ⟨b, i, h⟩ := dom hK (fun x ω => F (act ω x)) (by fun_prop) (fun _ _ => z _) x
  --> b : Rot × Space → ℝ;  i : Integrable b (haar.prod volume)
  --> h : ∀ (ω : Rot × Space), ∀ x_1 ∈ Metric.closedBall x 1, ‖F (act ω x_1)‖ ≤ b ω
  refine continuousAt_of_dominated (.of_forall fun x => (av_int hK c z x).1) ?_ i (.of_forall fun ω => Continuous.continuousAt (by fun_prop))
  --> ⊢ ∀ᶠ (x : Conf) in 𝓝 x, ∀ᵐ (a : Rot × Space) ∂haar.prod volume, ‖F (act a x)‖ ≤ b a
  filter_upwards [Metric.closedBall_mem_nhds x one_pos] with y hy using .of_forall fun ω => h ω y hy
lemma av_inv {x y : Conf} (h : peri x = peri y) : av F y = av F x := by
  obtain ⟨⟨k, d⟩, rfl⟩ := congruent h
  --> k : Rot;  d : Space;  h : peri x = peri (act (k, d) x)  ⊢ av F (act (k, d) x) = av F x
  rw [av, av, integral_prod _ (av_int hK c z _), integral_prod _ (av_int hK c z _),
    ← integral_mul_left_eq_self (fun g => ∫ c, F (act (g, c) x)) k]
  --> ⊢ ∫ (x_1 : Rot), ∫ (y : Space), F (act (x_1, y) (act (k, d) x)) ∂haar = ∫ (x_1 : Rot), ∫ (c : Space), F (act (k * x_1, c) x) ∂haar
  congr 1; ext g
  --> g : Rot  ⊢ ∫ (y : Space), F (act (g, y) (act (k, d) x)) = ∫ (c : Space), F (act (k * g, c) x)
  rw [← integral_add_left_eq_self (fun c => F (act (k * g, c) x)) (ro g d)]
  --> ⊢ ∫ (y : Space), F (act (g, y) (act (k, d) x)) = ∫ (x_1 : Space), F (act (k * g, ro g d + x_1) x) ∂volume
  congr 1; ext c; congr 1; funext i
  --> c : Space;  i : Fin 3  ⊢ act (g, c) (act (k, d) x) i = act (k * g, ro g d + c) x i
  simp only [act, ro, rot, mul_inv_rev, map_mul, map_add, add_assoc]; /-> ⊢ (toIso g⁻¹) ((toIso k⁻¹) (x i)) + ((toIso g⁻¹) d + c) = (toIso g⁻¹ * toIso k⁻¹) (x i) + ((toIso g⁻¹) d + c) -/ rfl
end

def sec (q : P) : Conf := emb (axis ((lyc q).1, 0), axis ((lyc q).2.1, ((lyc q).2.2 : ℂ)))
lemma peri_sec {q : P} (h : q ∈ O) : peri (sec q) = q := by
  conv_rhs => rw [← cyl_lyc h]
  --> ⊢ peri (sec q) = cyl (lyc q)
  have : 0 ≤ (lyc q).1 := (add_pos h.1 h.2.2).le
  simp only [sec, peri_emb, ← map_sub, axis_norm, cyl]; /-> ⊢ pr √((((lyc q).1, 0) - ((lyc q).2.1, ↑(lyc q).2.2)).1 ^ 2 + ‖(((lyc q).1, 0) - ((lyc q).2.1, ↑(lyc q).2.2)).2‖ ^ 2) √((lyc q).1 ^ 2 + ‖0‖ ^ 2) √((lyc q).2.1 ^ 2 + ‖↑(lyc q).2.2‖ ^ 2) = pr (√(((lyc q).1 - (lyc q).2.1) ^ 2 + (lyc q).2.2 ^ 2)) (lyc q).1 √((lyc q).2.1 ^ 2 + (lyc q).2.2 ^ 2) -/ simp [this]
lemma sec_outer : Differentiable ℝ fun p : P => emb (axis (p.1, 0), axis (p.2.1, (p.2.2 : ℂ))) := by
  have a : Differentiable ℝ axis := axis.toContinuousLinearEquiv.differentiable
  have b : Differentiable ℝ Complex.ofReal := Complex.ofRealCLM.differentiable
  refine differentiable_pi.2 fun i => ?_
  --> i : Fin 3  ⊢ Differentiable ℝ fun x => emb (axis (x.1, 0), axis (x.2.1, ↑x.2.2)) i
  fin_cases i
  --> ⊢ Differentiable ℝ fun x => emb (axis (x.1, 0), axis (x.2.1, ↑x.2.2)) ((fun i => i) ⟨0, ⋯⟩)
  · exact a.comp (by fun_prop)
  --> ⊢ Differentiable ℝ fun x => emb (axis (x.1, 0), axis (x.2.1, ↑x.2.2)) ((fun i => i) ⟨1, ⋯⟩)
  · exact a.comp (by fun_prop)
  --> ⊢ Differentiable ℝ fun x => emb (axis (x.1, 0), axis (x.2.1, ↑x.2.2)) ((fun i => i) ⟨2, ⋯⟩)
  · exact differentiable_const (0 : Space)
lemma bd_sec {F : Conf → ℝ} (c : Continuous F) : Bd fun q => F (sec q) := by
  refine ⟨(c.comp sec_outer.continuous).measurable.comp (f := lyc) (by unfold lyc hsq foot; fun_prop), fun R => ?_⟩
  --> R : ℝ  ⊢ ∃ C, ∀ q ∈ O, sm q ≤ R → |(fun q => F (sec q)) q| ≤ C
  refine ((isCompact_closedBall (0 : Space × Space) R).exists_bound_of_continuousOn (c.comp emb_cont).continuousOn).imp
    fun C h q hq hR => h _ ?_
  --> C : ℝ;  h : ∀ x ∈ Metric.closedBall 0 R, ‖(F ∘ emb) x‖ ≤ C;  q : P;  hq : q ∈ O;  hR : sm q ≤ R
  --> ⊢ (axis ((lyc q).1, 0), axis ((lyc q).2.1, ↑(lyc q).2.2)) ∈ Metric.closedBall 0 R
  obtain ⟨-, a, b⟩ := dists (sec q)
  --> a : ‖sec q 0 - sec q 2‖ = (peri (sec q)).1 + (peri (sec q)).2.2
  --> b : ‖sec q 1 - sec q 2‖ = (peri (sec q)).2.1 + (peri (sec q)).2.2
  obtain ⟨x, y, z⟩ := mem_O.1 hq
  --> x : 0 < q.1;  y : 0 < q.2.1;  z : 0 < q.2.2
  rw [peri_sec hq] at a b
  --> a : ‖sec q 0 - sec q 2‖ = q.1 + q.2.2;  b : ‖sec q 1 - sec q 2‖ = q.2.1 + q.2.2
  simp [sec, emb] at a b
  --> a : ‖axis ((lyc q).1, 0)‖ = q.1 + q.2.2;  b : ‖axis ((lyc q).2.1, ↑(lyc q).2.2)‖ = q.2.1 + q.2.2
  simp only [mem_closedBall_zero_iff, Prod.norm_mk, a, b, max_le_iff]
  --> ⊢ q.1 + q.2.2 ≤ R ∧ q.2.1 + q.2.2 ≤ R
  unfold sm at hR; /-> hR : q.1 + q.2.1 + q.2.2 ≤ R -/ constructor <;> linarith

lemma kinetic_nonneg {m : Fin 3 → ℝ} (hm : ∀ i, 0 < m i) (f x) : 0 ≤ kinetic m f x :=
  Finset.sum_nonneg fun i _ => Finset.sum_nonneg fun _ _ => by have := hm i; /-> this : 0 < m i  ⊢ 0 ≤ (fderiv ℝ f x) (Pi.single i (EuclideanSpace.single x✝¹ 1)) ^ 2 / (2 * m i) -/ positivity

lemma kinetic_rot (m : Fin 3 → ℝ) (f : Conf → ℝ) (x : Conf) (g : Rot) :
    kinetic m f x = ∑ i, ∑ k, fderiv ℝ f x (fun j => ro g ((Pi.single i (EuclideanSpace.single k 1) : Conf) j)) ^ 2 / (2 * m i) := by
  refine Finset.sum_congr rfl fun i _ => ?_
  --> i : Fin 3;  x✝ : i ∈ Finset.univ
  --> ⊢ ∑ k, (fderiv ℝ f x) (Pi.single i (EuclideanSpace.single k 1)) ^ 2 / (2 * m i) = …
  rw [← Finset.sum_div, ← Finset.sum_div]; congr 1
  --> ⊢ ∑ i_1, (fderiv ℝ f x) (Pi.single i (EuclideanSpace.single i_1 1)) ^ 2 = ∑ i_1, ((fderiv ℝ f x) fun j => ro g (Pi.single i (EuclideanSpace.single i_1 1) j)) ^ 2
  let L : Space →L[ℝ] ℝ := (fderiv ℝ f x).comp (ContinuousLinearMap.single ℝ (fun _ : Fin 3 => Space) i)
  have e (v : Space) : (fun j => ro g ((Pi.single i v : Conf) j)) = Pi.single i (rot g v) := by
    funext j; /-> j : Fin 3  ⊢ ro g (Pi.single i v j) = Pi.single i ((rot g) v) j -/ by_cases h : j = i <;> simp [h, ro]
  simpa [L, e] using ((EuclideanSpace.basisFun (Fin 3) ℝ).norm_dual L).symm.trans (((EuclideanSpace.basisFun (Fin 3) ℝ).map (rot g)).norm_dual L)

section
variable {m : Fin 3 → ℝ} (hm : ∀ i, 0 < m i) {ψ : Conf → ℝ} (hψ : ContDiff ℝ (⊤ : ℕ∞) ψ) (cψ : HasCompactSupport ψ)
include hm hψ cψ

/-- The Hoffmann-Ostenhof inequality. -/
lemma ostenhof {ε : ℝ} (hε : 0 < ε) (x : Conf) :
    DifferentiableAt ℝ (fun x => √(av (ψ · ^ 2) x + ε ^ 2) - ε) x ∧
    kinetic m (fun x => √(av (ψ · ^ 2) x + ε ^ 2) - ε) x ≤ av (kinetic m ψ) x := by
  have c0 := hψ.continuous
  --> c0 : Continuous ψ
  obtain ⟨D, hD⟩ : ∃ D, D = fderiv ℝ ψ := ⟨_, rfl⟩
  have c1 : Continuous D := hD ▸ hψ.continuous_fderiv (by simp)
  have z0 : ∀ x ∉ tsupport ψ, ψ x = 0 := fun x h => image_eq_zero_of_notMem_tsupport h
  have z1 : ∀ x ∉ tsupport ψ, D x = 0 := fun x h => hD ▸ fderiv_of_notMem_tsupport ℝ h
  let R (g : Rot) : Conf →L[ℝ] Conf := .pi fun i => (rot g).toContinuousLinearEquiv.toContinuousLinearMap.comp (.proj i)
  let F' (x : Conf) (ω : Rot × Space) : Conf →L[ℝ] ℝ := (2 * ψ (act ω x)) • (D (act ω x)).comp (R ω.1)
  have eF (x ω v) : F' x ω v = 2 * (ψ (act ω x) * D (act ω x) fun j => ro ω.1 (v j)) := mul_assoc _ _ _
  have cF : Continuous fun p : Conf × Rot × Space => F' p.1 p.2 := continuous_clm_apply.2 fun v => by simp only [eF]; /-> v : Conf  ⊢ Continuous fun x => 2 * (ψ (act x.2 x.1) * (D (act x.2 x.1)) fun j => ro x.2.1 (v j)) -/ fun_prop
  have zF (x ω) (h : act ω x ∉ tsupport ψ) : F' x ω = 0 := by simp [F', z1 _ h]
  have i0 := av_int cψ (F := (ψ · ^ 2)) (by fun_prop) (fun x h => by simp [z0 x h])
  --> i0 : ∀ (x : Conf), Integrable (fun ω => ψ (act ω x) ^ 2) (haar.prod volume)
  obtain ⟨b, ib, hb⟩ := dom cψ F' cF zF x
  --> b : Rot × Space → ℝ;  ib : Integrable b (haar.prod volume)
  --> hb : ∀ (ω : Rot × Space), ∀ x_1 ∈ Metric.closedBall x 1, ‖F' x_1 ω‖ ≤ b ω
  have iF := orbit_int cψ F' cF zF x
  --> iF : Integrable (fun ω => F' x ω) (haar.prod volume)
  have d : HasFDerivAt (av (ψ · ^ 2)) (∫ ω, F' x ω ∂haar.prod volume) x :=
    hasFDerivAt_integral_of_dominated_of_fderiv_le (Metric.closedBall_mem_nhds x one_pos) (.of_forall fun x => (i0 x).1) (i0 x) iF.1
      (.of_forall hb) ib (.of_forall fun ω y _ => by
        --> ω : Rot × Space;  y : Conf;  x✝ : y ∈ Metric.closedBall x 1
        --> ⊢ HasFDerivAt (fun x => (fun x => ψ x ^ 2) (act ω x)) (F' y ω) y
        have a : HasFDerivAt (act ω) (R ω.1) y := (R ω.1).hasFDerivAt.add_const fun _ => ω.2
        exact (((hψ.differentiable (by simp) _).hasFDerivAt.comp y a).pow 2).congr_fderiv (by simp [F', hD]))
  have r0 : 0 ≤ av (ψ · ^ 2) x := integral_nonneg fun _ => sq_nonneg _
  have r1 : 0 < av (ψ · ^ 2) x + ε ^ 2 := by positivity
  have dU := ((d.add_const (ε ^ 2)).sqrt r1.ne').sub_const ε
  --> dU : HasFDerivAt (fun x => √(av (fun x => ψ x ^ 2) x + ε ^ 2) - ε) ((1 / (2 * √(av (fun x => ψ x ^ 2) x + ε ^ 2))) • ∫ (ω : Rot × Space), F' x ω ∂haar.prod volume) x
  refine ⟨dU.differentiableAt, ?_⟩
  --> ⊢ kinetic m (fun x => √(av (fun x => ψ x ^ 2) x + ε ^ 2) - ε) x ≤ av (kinetic m ψ) x
  have i1 (v : Conf) := orbit_int cψ (fun x ω => ψ (act ω x) * D (act ω x) fun j => ro ω.1 (v j)) (by fun_prop) (fun x ω h => by simp [z0 _ h]) x
  --> i1 : ∀ (v : Conf), Integrable (fun ω => ψ (act ω x) * (D (act ω x)) fun j => ro ω.1 (v j)) (haar.prod volume)
  have i2 (v : Conf) := orbit_int cψ (fun x ω => (D (act ω x) fun j => ro ω.1 (v j)) ^ 2) (by fun_prop) (fun x ω h => by simp [z1 _ h]) x
  --> i2 : ∀ (v : Conf), Integrable (fun ω => ((D (act ω x)) fun j => ro ω.1 (v j)) ^ 2) (haar.prod volume)
  have key (v : Conf) : fderiv ℝ (fun x => √(av (ψ · ^ 2) x + ε ^ 2) - ε) x v ^ 2
      ≤ ∫ ω, (D (act ω x) fun j => ro ω.1 (v j)) ^ 2 ∂haar.prod volume := by
    have cs (t : ℝ) := integral_mono (((i1 v).const_mul (2 * t)).sub ((i0 x).const_mul (t ^ 2))) (i2 v) fun ω => by
      --> t : ℝ;  ω : Rot × Space
      --> ⊢ ((fun x_1 => 2 * t * (ψ (act x_1 x) * (D (act x_1 x)) fun j => ro x_1.1 (v j))) - fun x_1 => t ^ 2 * ψ (act x_1 x) ^ 2) ω ≤ …
      simp only [Pi.sub_apply]; /-> ⊢ 2 * t * (ψ (act ω x) * (D (act ω x)) fun j => ro ω.1 (v j)) - t ^ 2 * ψ (act ω x) ^ 2 ≤ … -/ nlinarith [sq_nonneg (t * ψ (act ω x) - D (act ω x) fun j => ro ω.1 (v j))]
    --> cs : ∀ (t : ℝ), ∫ (x_1 : Rot × Space), ((fun x_2 => 2 * t * (ψ (act x_2 x) * (D (act x_2 x)) fun j => ro x_2.1 (v j))) - fun x_2 => t ^ 2 * ψ (act x_2 x) ^ 2) x_1 ∂haar.prod volume ≤ ∫ (x_1 : Rot × Space), ((D (act x_1 x)) fun j => ro x_1.1 (v j)) ^ 2 ∂haar.prod volume
    simp only [integral_sub' ((i1 v).const_mul _) ((i0 x).const_mul _), integral_const_mul] at cs
    --> cs : ∀ (t : ℝ), 2 * t * ∫ (a : Rot × Space), ψ (act a x) * (D (act a x)) fun j => ro a.1 (v j) ∂haar.prod volume - t ^ 2 * ∫ (a : Rot × Space), ψ (act a x) ^ 2 ∂haar.prod volume ≤ …
    rw [dU.fderiv, smul_apply, ContinuousLinearMap.integral_apply iF]
    --> ⊢ ((1 / (2 * √(av (fun x => ψ x ^ 2) x + ε ^ 2))) • ∫ (x_1 : Rot × Space), (F' x x_1) v ∂haar.prod volume) ^ 2 ≤ …
    simp only [eF, integral_const_mul, smul_eq_mul]
    --> ⊢ (1 / … * (2 * ∫ (a : Rot × Space), ψ (act a x) * (D (act a x)) fun j => ro a.1 (v j) ∂haar.prod volume)) ^ 2 ≤ …
    generalize (∫ ω, ψ (act ω x) * D (act ω x) fun j => ro ω.1 (v j) ∂haar.prod volume) = I at cs ⊢
    --> I : ℝ;  cs : ∀ (t : ℝ), 2 * t * I - … ≤ …  ⊢ (… * (2 * I)) ^ 2 ≤ …
    obtain ⟨t, rfl⟩ : ∃ t, I = t * (av (ψ · ^ 2) x + ε ^ 2) := ⟨_, (div_mul_cancel₀ _ r1.ne').symm⟩
    --> ⊢ (… * (2 * (t * (av (fun x => ψ x ^ 2) x + ε ^ 2)))) ^ 2 ≤ …
    refine le_trans ?_ (cs t)
    --> ⊢ … ≤ 2 * t * (t * (av (fun x => ψ x ^ 2) x + ε ^ 2)) - t ^ 2 * ∫ (a : Rot × Space), ψ (act a x) ^ 2 ∂haar.prod volume
    change _ ≤ _ - _ * av (ψ · ^ 2) x
    --> ⊢ … ≤ … - t ^ 2 * av (fun x => ψ x ^ 2) x
    rw [mul_pow, div_pow, mul_pow, Real.sq_sqrt r1.le]
    --> ⊢ 1 ^ 2 / (2 ^ 2 * (av (fun x => ψ x ^ 2) x + ε ^ 2)) * … ^ 2 ≤ …
    refine le_trans (le_of_eq (b := t ^ 2 * (av (ψ · ^ 2) x + ε ^ 2)) (by field_simp)) ?_
    --> ⊢ t ^ 2 * (av (fun x => ψ x ^ 2) x + ε ^ 2) ≤ …
    nlinarith [sq_nonneg (t * ε)]
  rw [av, integral_congr_ae (.of_forall fun ω => kinetic_rot m ψ (act ω x) ω.1), ← hD,
    integral_finsetSum _ fun i _ => integrable_finsetSum _ fun k _ => (i2 _).div_const _]
  --> ⊢ … ≤ ∑ i, ∫ (a : Rot × Space), ∑ i_1, ((D (act a x)) fun j => ro a.1 (Pi.single i (EuclideanSpace.single i_1 1) j)) ^ 2 / (2 * m i) ∂haar.prod volume
  refine Finset.sum_le_sum fun i _ => ?_
  --> i : Fin 3;  x✝ : i ∈ Finset.univ
  --> ⊢ ∑ k, (fderiv ℝ … x) (Pi.single i (EuclideanSpace.single k 1)) ^ 2 / (2 * m i) ≤ …
  rw [integral_finsetSum _ fun k _ => (i2 _).div_const _]
  --> ⊢ … ≤ ∑ i_1, ∫ (a : Rot × Space), … ∂haar.prod volume
  refine Finset.sum_le_sum fun k _ => ?_
  --> k : Fin 3;  x✝ : k ∈ Finset.univ
  --> ⊢ … ≤ ∫ (a : Rot × Space), ((D (act a x)) fun j => ro a.1 (Pi.single i (EuclideanSpace.single k 1) j)) ^ 2 / (2 * m i) ∂haar.prod volume
  rw [integral_div]
  --> ⊢ … ≤ (∫ (a : Rot × Space), … ∂haar.prod volume) / (2 * m i)
  exact div_le_div_of_nonneg_right (key _) (by linarith [hm i])
end

lemma mkFn {μ : P} (hμ : μ ∈ O) {u k : P → ℝ} (b : Bd u) (bk : Bd k) (d : ∀ q ∈ O, DifferentiableAt ℝ u q)
    (h : ∀ q ∈ O, ∀ a b c, HG u q a b c → T μ q a b c a b c ≤ wt q * k q) :
    ∃ f : Fn, f.v = u ∧ ∀ q ∈ O, TT μ f f q ≤ wt q * k q := by
  have key {m x y z a k : ℝ} (hm : 0 < m) (hx : 0 < x) (hy : 0 < y) (hz : 0 < z)
      (h : m * (y + z) * (x + y + z) * x * a ^ 2 ≤ (y + z) * ((x + y) * (x + z) * k)) : |x * a| ≤ 1 + (x + y) * (x + z) * k / m := by
    have : (x * a) ^ 2 ≤ (x + y) * (x + z) * k / m := by
      rw [le_div_iff₀ hm]; refine le_of_mul_le_mul_left (le_trans ?_ h) (add_pos hy hz)
      --> ⊢ (y + z) * ((x * a) ^ 2 * m) ≤ m * (y + z) * (x + y + z) * x * a ^ 2
      have : 0 ≤ m * (y + z) ^ 2 * x * a ^ 2 := by positivity
      linarith
    nlinarith [sq_abs (x * a), sq_nonneg (|x * a| - 1), abs_nonneg (x * a)]
  have X := Fn.X.b0; have Y := Fn.Y.b0; have Z := Fn.Z.b0
  --> X : Bd Fn.X.v;  Y : Bd Fn.Y.v;  Z : Bd Fn.Z.v
  have hh (q) (hq : q ∈ O) := h q hq _ _ _ (HG.diff (d q hq))
  --> hh : ∀ q ∈ O, T μ q ((fderiv ℝ u q) (1, 0, 0)) ((fderiv ℝ u q) (0, 1, 0)) ((fderiv ℝ u q) (0, 0, 1)) ((fderiv ℝ u q) (1, 0, 0)) ((fderiv ℝ u q) (0, 1, 0)) ((fderiv ℝ u q) (0, 0, 1)) ≤ wt q * k q
  let f : Fn := ⟨u, fun q => q.1 * fderiv ℝ u q (1, 0, 0), fun q => q.2.1 * fderiv ℝ u q (0, 1, 0), fun q => q.2.2 * fderiv ℝ u q (0, 0, 1), b,
    ((Bd.const 1).add ((((X.add Y).mul (X.add Z)).mul bk).div_const μ.1)).mono (X.1.mul (measurable_fderiv_apply_const ..))
      fun q hq => key hμ.1 hq.1 hq.2.1 hq.2.2 (by have := (T_ge' hμ hq ..).1.trans (hh q hq); unfold sm wt at this; fn_simp []; /-> q : P;  hq : q ∈ O;  this : μ.1 * (q.2.1 + q.2.2) * (q.1 + q.2.1 + q.2.2) * q.1 * (fderiv ℝ u q) (1, 0, 0) ^ 2 ≤ (q.1 + q.2.1) * (q.1 + q.2.2) * (q.2.1 + q.2.2) * k q  ⊢ μ.1 * (q.2.1 + q.2.2) * (q.1 + q.2.1 + q.2.2) * q.1 * (fderiv ℝ u q) (1, 0, 0) ^ 2 ≤ (q.2.1 + q.2.2) * ((q.1 + q.2.1) * (q.1 + q.2.2) * k q) -/ linarith),
    ((Bd.const 1).add ((((Y.add X).mul (Y.add Z)).mul bk).div_const μ.2.1)).mono (Y.1.mul (measurable_fderiv_apply_const ..))
      fun q hq => key hμ.2.1 hq.2.1 hq.1 hq.2.2 (by have := (T_ge' hμ hq ..).2.1.trans (hh q hq); unfold sm wt at this; fn_simp []; /-> q : P;  hq : q ∈ O;  this : μ.2.1 * (q.1 + q.2.2) * (q.1 + q.2.1 + q.2.2) * q.2.1 * (fderiv ℝ u q) (0, 1, 0) ^ 2 ≤ (q.1 + q.2.1) * (q.1 + q.2.2) * (q.2.1 + q.2.2) * k q  ⊢ μ.2.1 * (q.1 + q.2.2) * (q.2.1 + q.1 + q.2.2) * q.2.1 * (fderiv ℝ u q) (0, 1, 0) ^ 2 ≤ (q.1 + q.2.2) * ((q.2.1 + q.1) * (q.2.1 + q.2.2) * k q) -/ linarith),
    ((Bd.const 1).add ((((Z.add X).mul (Z.add Y)).mul bk).div_const μ.2.2)).mono (Z.1.mul (measurable_fderiv_apply_const ..))
      fun q hq => key hμ.2.2 hq.2.2 hq.1 hq.2.1 (by have := (T_ge' hμ hq ..).2.2.trans (hh q hq); unfold sm wt at this; fn_simp []; /-> q : P;  hq : q ∈ O;  this : μ.2.2 * (q.1 + q.2.1) * (q.1 + q.2.1 + q.2.2) * q.2.2 * (fderiv ℝ u q) (0, 0, 1) ^ 2 ≤ (q.1 + q.2.1) * (q.1 + q.2.2) * (q.2.1 + q.2.2) * k q  ⊢ μ.2.2 * (q.1 + q.2.1) * (q.2.2 + q.1 + q.2.1) * q.2.2 * (fderiv ℝ u q) (0, 0, 1) ^ 2 ≤ (q.1 + q.2.1) * ((q.2.2 + q.1) * (q.2.2 + q.2.1) * k q) -/ linarith),
    fun q hq => by
      --> q : P;  hq : q ∈ O
      --> ⊢ HG u q (q.1 * (fderiv ℝ u q) (1, 0, 0) / q.1) (q.2.1 * (fderiv ℝ u q) (0, 1, 0) / q.2.1) (q.2.2 * (fderiv ℝ u q) (0, 0, 1) / q.2.2)
      obtain ⟨x, y, z⟩ := mem_O.1 hq
      --> x : 0 < q.1;  y : 0 < q.2.1;  z : 0 < q.2.2
      exact (HG.diff (d q hq)).eq (by field_simp) (by field_simp) (by field_simp)⟩
  exact ⟨f, rfl, fun q hq => h q hq _ _ _ (f.d q hq)⟩

lemma nonneg_of_small {A B : ℝ} (h : ∀ ε, 0 < ε → 0 ≤ A + ε * B) : 0 ≤ A := by
  have : Tendsto (fun ε : ℝ => A + ε * B) (𝓝[>] 0) (𝓝 A) :=
    (Continuous.tendsto' (by fun_prop) _ _ (by simp)).mono_left nhdsWithin_le_nhds
  exact ge_of_tendsto this (eventually_nhdsWithin_of_forall h)

lemma unfold_orbits {F : Conf → ℝ} (i : Integrable F) : ∃ c : ℝ, 0 < c ∧
    Integrable (fun p => ∫ g, (∫ c, F (act (g, c) (emb p))) ∂haar) ∧ ∫ x, F x = c * ∫ p, ∫ g, (∫ c, F (act (g, c) (emb p))) ∂haar := by
  obtain ⟨c, c0, -, h⟩ := haar_lin (((volume : Measure Space).prod (volume : Measure Space)).prod (volume : Measure Space)) volume (shear 0 0)
  --> c : NNReal;  c0 : 0 < c
  --> h : ∀ (f : Conf → ℝ), (Integrable f volume ↔ Integrable (fun x => f ((shear 0 0) x)) ((volume.prod volume).prod volume)) ∧ ∫ (x : Conf), f x = ↑c * ∫ (x : (Space × Space) × Space), f ((shear 0 0) x) ∂(volume.prod volume).prod volume
  have i1 := (h F).1.1 i
  --> i1 : Integrable (fun x => F ((shear 0 0) x)) ((volume.prod volume).prod volume)
  have i2 := i1.integral_prod_left
  --> i2 : Integrable (fun x => ∫ (y : Space), F ((shear 0 0) (x, y))) (volume.prod volume)
  have mp : MeasurePreserving (fun p : Rot × Space × Space => (ro p.1 p.2.1, ro p.1 p.2.2)) (haar.prod (volume.prod volume)) (volume.prod volume) :=
    (measurePreserving_snd (μ := haar)).comp ((MeasurePreserving.id haar).skew_product (g := fun g (p : Space × Space) => (ro g p.1, ro g p.2))
      (Continuous.measurable (by fun_prop)) (.of_forall fun g => ((rot g).measurePreserving.prod (rot g).measurePreserving).map_eq))
  have i3 := mp.integrable_comp_of_integrable i2
  --> i3 : Integrable ((fun x => ∫ (y : Space), F ((shear 0 0) (x, y))) ∘ fun p => (ro p.1 p.2.1, ro p.1 p.2.2)) (haar.prod (volume.prod volume))
  have e (g c p) : act (g, c) (emb p) = shear 0 0 ((ro g p.1, ro g p.2), c) := by
    funext i; /-> i : Fin 3  ⊢ act (g, c) (emb p) i = (shear 0 0) ((ro g p.1, ro g p.2), c) i -/ fin_cases i <;> simp [shear_apply, act, emb, ro]
  simp only [e]
  --> ⊢ ∃ c, 0 < c ∧ Integrable (fun p => ∫ (g : Rot), ∫ (c : Space), F ((shear 0 0) ((ro g p.1, ro g p.2), c)) ∂haar) volume ∧ ∫ (x : Conf), F x = c * ∫ (p : Space × Space), ∫ (g : Rot), ∫ (c : Space), F ((shear 0 0) ((ro g p.1, ro g p.2), c)) ∂haar
  refine ⟨c, c0, i3.integral_prod_right, ?_⟩
  --> ⊢ ∫ (x : Conf), F x = ↑c * …
  rw [(h F).2, integral_prod _ i1]; congr 1
  --> ⊢ ∫ (x : Space × Space), ∫ (y : Space), F ((shear 0 0) (x, y)) ∂volume.prod volume = …
  refine Eq.trans ?_ (integral_prod_symm _ i3)
  --> ⊢ … = ∫ (z : Rot × Space × Space), ((fun x => ∫ (y : Space), F ((shear 0 0) (x, y))) ∘ fun p => (ro p.1 p.2.1, ro p.1 p.2.2)) z ∂haar.prod (volume.prod volume)
  conv_lhs => rw [← mp.map_eq]
  --> ⊢ ∫ (x : Space × Space), … ∂Measure.map (fun p => (ro p.1 p.2.1, ro p.1 p.2.2)) (haar.prod (volume.prod volume)) = …
  exact integral_map mp.aemeasurable (by rw [mp.map_eq]; /-> ⊢ AEStronglyMeasurable (fun x => ∫ (y : Space), F ((shear 0 0) (x, y))) (volume.prod volume) -/ exact i2.1)

theorem lower {m : Fin 3 → ℝ} (hm : ∀ i, 0 < m i) {E : ℝ} (E0 : E ≤ 0) (h : ∀ u, Adm (muOf m) u → 0 ≤ Q (muOf m) E u) :
    EnergyAtLeast 3 m ![1, 1, -1] E := by
  intro ψ hψ cψ
  --> ψ : (Fin 3 → Space) → ℝ;  hψ : ContDiff ℝ (↑⊤) ψ;  cψ : HasCompactSupport ψ
  --> ⊢ E * ∫ (x : Fin 3 → Space), ψ x ^ 2 ≤ ∫ (x : Fin 3 → Space), kinetic m ψ x + potential ![1, 1, -1] x * ψ x ^ 2
  by_cases i : Integrable fun x => kinetic m ψ x + potential ![1, 1, -1] x * ψ x ^ 2; swap
  --> i : ¬Integrable (fun x => kinetic m ψ x + potential ![1, 1, -1] x * ψ x ^ 2) volume
  · rw [integral_undef i]; /-> ⊢ E * ∫ (x : Fin 3 → Space), ψ x ^ 2 ≤ 0 -/ exact mul_nonpos_of_nonpos_of_nonneg E0 (integral_nonneg fun _ => sq_nonneg _)
  --> i : Integrable (fun x => kinetic m ψ x + potential ![1, 1, -1] x * ψ x ^ 2) volume
  have c0 : Continuous (ψ · ^ 2) := hψ.continuous.pow 2
  have c1 : Continuous (kinetic m ψ) := by
    have := hψ.continuous_fderiv (by simp); unfold kinetic; generalize fderiv ℝ ψ = D at this; /-> D : (Fin 3 → Space) → (Fin 3 → Space) →L[ℝ] ℝ;  this : Continuous D  ⊢ Continuous fun x => ∑ i, ∑ k, (D x) (Pi.single i (EuclideanSpace.single k 1)) ^ 2 / (2 * m i) -/ fun_prop
  have z0 : ∀ x ∉ tsupport ψ, ψ x ^ 2 = 0 := fun x h => by simp [image_eq_zero_of_notMem_tsupport h]
  have z1 : ∀ x ∉ tsupport ψ, kinetic m ψ x = 0 := fun x h => by simp [kinetic, fderiv_of_notMem_tsupport ℝ h]
  have i0 : Integrable (ψ · ^ 2) := c0.integrable_of_hasCompactSupport (.intro cψ z0)
  rw [← sub_nonneg, ← integral_const_mul, ← integral_sub' i (i0.const_mul E)]
  --> ⊢ 0 ≤ ∫ (a : Fin 3 → Space), ((fun x => …) - fun x => E * ψ x ^ 2) a
  obtain ⟨c, p1, i1, e1⟩ := unfold_orbits (i.sub (i0.const_mul E))
  --> c : ℝ;  p1 : 0 < c
  --> i1 : Integrable (fun p => ∫ (g : Rot), ∫ (c : Space), ((fun x => kinetic m ψ x + potential ![1, 1, -1] x * ψ x ^ 2) - fun x => E * ψ x ^ 2) (act (g, c) (emb p)) ∂haar) volume
  --> e1 : ∫ (x : Conf), ((fun x => kinetic m ψ x + potential ![1, 1, -1] x * ψ x ^ 2) - fun x => E * ψ x ^ 2) x = c * ∫ (p : Space × Space), ∫ (g : Rot), ∫ (c : Space), ((fun x => kinetic m ψ x + potential ![1, 1, -1] x * ψ x ^ 2) - fun x => E * ψ x ^ 2) (act (g, c) (emb p)) ∂haar
  obtain ⟨d, p2, h2⟩ := peri_integral
  --> d : ℝ;  p2 : 0 < d
  --> h2 : ∀ (H : Space × Space → ℝ) (F : P → ℝ), Measurable F → (∀ (p : Space × Space), peri (emb p) ∈ O → wt (peri (emb p)) * H p = F (peri (emb p))) → (Integrable H volume ↔ IntegrableOn F O volume) ∧ ∫ (p : Space × Space), H p = d * ∫ (q : P) in O, F q
  have b0 := bd_sec (av_cont cψ c0 z0); have b1 := bd_sec (av_cont cψ c1 z1)
  --> b0 : Bd fun q => av (fun x => ψ x ^ 2) (sec q);  b1 : Bd fun q => av (kinetic m ψ) (sec q)
  obtain ⟨i2, e2⟩ := h2 (fun p => ∫ g, (∫ c, ((fun x => kinetic m ψ x + potential ![1, 1, -1] x * ψ x ^ 2) - fun x => E * ψ x ^ 2) (act (g, c) (emb p))) ∂haar)
    _ ((Bd.wt.mul b1).add ((Bd.vw E).mul b0)).1 fun p hp => by
      --> p : Space × Space;  hp : peri (emb p) ∈ O
      --> ⊢ wt (peri (emb p)) * ∫ (g : Rot), ∫ (c : Space), … (act (g, c) (emb p)) ∂haar = wt (peri (emb p)) * av (kinetic m ψ) (sec (peri (emb p))) + vw E (peri (emb p)) * av (fun x => ψ x ^ 2) (sec (peri (emb p)))
      have j1 := av_int cψ c1 z1 (emb p); have j0 := (av_int cψ c0 z0 (emb p)).const_mul (vw E (peri (emb p)) / wt (peri (emb p)))
      --> j1 : Integrable (fun ω => kinetic m ψ (act ω (emb p))) (haar.prod volume)
      --> j0 : Integrable (fun x => vw E (peri (emb p)) / wt (peri (emb p)) * ψ (act x (emb p)) ^ 2) (haar.prod volume)
      have e := (integral_prod _ (j1.add j0)).symm.trans (integral_add j1 j0)
      --> e : ∫ (x : Rot), ∫ (y : Space), ((fun ω => kinetic m ψ (act ω (emb p))) + fun x => vw E (peri (emb p)) / wt (peri (emb p)) * ψ (act x (emb p)) ^ 2) (x, y) ∂haar = ∫ (a : Rot × Space), kinetic m ψ (act a (emb p)) ∂haar.prod volume + ∫ (a : Rot × Space), vw E (peri (emb p)) / wt (peri (emb p)) * ψ (act a (emb p)) ^ 2 ∂haar.prod volume
      have v (ω) := pot_peri E (x := act ω (emb p)) (by rwa [peri_act])
      --> v : ∀ (ω : Rot × Space), potential ![1, 1, -1] (act ω (emb p)) = vw E (peri (act ω (emb p))) / wt (peri (act ω (emb p))) + E
      simp only [Pi.sub_apply, Pi.add_apply, v, peri_act, add_mul, ← add_assoc, add_sub_cancel_right] at e ⊢
      --> e : ∫ (x : Rot), ∫ (y : Space), kinetic m ψ (act (x, y) (emb p)) + … * ψ (act (x, y) (emb p)) ^ 2 ∂haar = ∫ (ω : Rot × Space), kinetic m ψ (act ω (emb p)) ∂haar.prod volume + ∫ (x : Rot × Space), … * ψ (act x (emb p)) ^ 2 ∂haar.prod volume
      --> ⊢ wt (peri (emb p)) * ∫ (g : Rot), ∫ (c : Space), kinetic m ψ (act (g, c) (emb p)) + vw E (peri (emb p)) / wt (peri (emb p)) * ψ (act (g, c) (emb p)) ^ 2 ∂haar = …
      rw [e, integral_const_mul, ← av_inv cψ c0 z0 (peri_sec hp), ← av_inv cψ c1 z1 (peri_sec hp), av, av]
      --> ⊢ wt (peri (emb p)) * (∫ (ω : Rot × Space), kinetic m ψ (act ω (emb p)) ∂haar.prod volume + … * ∫ (a : Rot × Space), ψ (act a (emb p)) ^ 2 ∂haar.prod volume) = wt (peri (emb p)) * ∫ (ω : Rot × Space), kinetic m ψ (act ω (emb p)) ∂haar.prod volume + vw E (peri (emb p)) * ∫ (ω : Rot × Space), ψ (act ω (emb p)) ^ 2 ∂haar.prod volume
      have := wt_pos hp; /-> this : 0 < wt (peri (emb p)) -/ field_simp
  --> i2 : Integrable (fun p => ∫ (g : Rot), ∫ (c : Space), ((fun x => kinetic m ψ x + potential ![1, 1, -1] x * ψ x ^ 2) - fun x => E * ψ x ^ 2) (act (g, c) (emb p)) ∂haar) volume ↔ IntegrableOn (fun q => wt q * av (kinetic m ψ) (sec q) + vw E q * av (fun x => ψ x ^ 2) (sec q)) O volume
  --> e2 : ∫ (p : Space × Space), ∫ (g : Rot), ∫ (c : Space), ((fun x => kinetic m ψ x + potential ![1, 1, -1] x * ψ x ^ 2) - fun x => E * ψ x ^ 2) (act (g, c) (emb p)) ∂haar = d * ∫ (q : P) in O, wt q * av (kinetic m ψ) (sec q) + vw E q * av (fun x => ψ x ^ 2) (sec q)
  rw [e1, e2]
  --> ⊢ 0 ≤ c * (d * ∫ (q : P) in O, wt q * av (kinetic m ψ) (sec q) + vw E q * av (fun x => ψ x ^ 2) (sec q))
  refine mul_nonneg p1.le (mul_nonneg p2.le ?_)
  --> ⊢ 0 ≤ ∫ (q : P) in O, wt q * av (kinetic m ψ) (sec q) + vw E q * av (fun x => ψ x ^ 2) (sec q)
  have hi := HI.of (i2.1 i1)
  --> hi : HI (fun q => wt q * av (kinetic m ψ) (sec q) + vw E q * av (fun x => ψ x ^ 2) (sec q)) (∫ (q : P) in O, wt q * av (kinetic m ψ) (sec q) + vw E q * av (fun x => ψ x ^ 2) (sec q))
  have cp : Cpt fun q => av (ψ · ^ 2) (sec q) := by
    obtain ⟨R, hR⟩ := cψ.isCompact.exists_bound_of_continuousOn (sm_cont.comp peri_cont).continuousOn
    --> R : ℝ;  hR : ∀ x ∈ tsupport ψ, ‖(sm ∘ peri) x‖ ≤ R
    refine ⟨R, fun q hq r => integral_eq_zero_of_ae (.of_forall fun ω => z0 _ fun h => ?_)⟩
    --> q : P;  hq : q ∈ O;  r : R < sm q;  ω : Rot × Space;  h : act ω (sec q) ∈ tsupport ψ  ⊢ False
    have := (le_abs_self _).trans (hR _ h)
    --> this : (sm ∘ peri) (act ω (sec q)) ≤ R
    simp only [Function.comp, peri_act, peri_sec hq] at this; /-> this : sm q ≤ R -/ linarith
  have hj := HI.of ((((Bd.vw E).comp continuous_abs).mul (b0.comp Real.continuous_sqrt)).int (cp.mono fun q _ h => by simp [h]))
  --> hj : HI (fun q => |vw E q| * √(av (fun x => ψ x ^ 2) (sec q))) (∫ (q : P) in O, |vw E q| * √(av (fun x => ψ x ^ 2) (sec q)))
  refine nonneg_of_small (B := 2 * ∫ q in O, |vw E q| * √(av (ψ · ^ 2) (sec q))) fun ε hε => ?_
  --> ε : ℝ;  hε : 0 < ε
  --> ⊢ 0 ≤ (∫ (q : P) in O, …) + ε * (2 * ∫ (q : P) in O, |vw E q| * √(av (fun x => ψ x ^ 2) (sec q)))
  obtain ⟨f, hf, le⟩ := mkFn (muOf_pos hm) (b0.comp (φ := fun t => √(t + ε ^ 2) - ε) (by fun_prop)) b1
    (fun q hq => (ostenhof hm hψ cψ hε _).1.comp q ((sec_outer _).comp q (lyc_deriv hq).choose_spec.1.differentiableAt))
    fun q hq a b c g => by
      --> p1 : 0 < c✝
      --> e1 : ∫ (x : Conf), ((fun x => kinetic m ψ x + potential ![1, 1, -1] x * ψ x ^ 2) - fun x => E * ψ x ^ 2) x = c✝ * ∫ (p : Space × Space), ∫ (g : Rot), ∫ (c : Space), ((fun x => kinetic m ψ x + potential ![1, 1, -1] x * ψ x ^ 2) - fun x => E * ψ x ^ 2) (act (g, c) (emb p)) ∂haar
      --> q : P;  hq : q ∈ O;  a b : ℝ;  g : HG (fun q => √(av (fun x => ψ x ^ 2) (sec q) + ε ^ 2) - ε) q a b c
      --> ⊢ T (muOf m) q a b c a b c ≤ wt q * av (kinetic m ψ) (sec q)
      have hp : peri (sec q) ∈ O := by rwa [peri_sec hq]
      obtain ⟨L, p0, p1, dL, eL, eT⟩ := peri_deriv m hp (by rw [peri_sec hq]; /-> ⊢ HG ?m.1114 q ?m.1116 ?m.1117 ?m.1118 -/ exact g)
      --> L : Conf →L[ℝ] ℝ;  p0 p1 : Space
      --> dL : HasFDerivAt (fun x => √(av (fun x => ψ x ^ 2) (sec (peri x)) + ε ^ 2) - ε) L (sec q)
      --> eL : ∀ (v : Conf), L v = ⟪p0, v 0⟫ + ⟪p1, v 1⟫ + ⟪-(p0 + p1), v 2⟫
      --> eT : wt (peri (sec q)) * (⟪p0, p0⟫ / (2 * m 0) + ⟪p1, p1⟫ / (2 * m 1) + ⟪-(p0 + p1), -(p0 + p1)⟫ / (2 * m 2)) = T (muOf m) (peri (sec q)) a b c a b c
      rw [peri_sec hq, ← kinetic_of m (dL.congr_of_eventuallyEq (f₁ := fun x => √(av (ψ · ^ 2) x + ε ^ 2) - ε) (by
        --> eT : wt q * … = T (muOf m) q a b c a b c
        --> ⊢ (fun x => √(av (fun x => ψ x ^ 2) x + ε ^ 2) - ε) =ᶠ[𝓝 (sec q)] fun x => √(av (fun x => ψ x ^ 2) (sec (peri x)) + ε ^ 2) - ε
        filter_upwards [(O_open.preimage peri_cont).mem_nhds hp] with x hx
        --> x : Conf;  hx : x ∈ peri ⁻¹' O
        --> ⊢ √(av (fun x => ψ x ^ 2) x + ε ^ 2) - ε = √(av (fun x => ψ x ^ 2) (sec (peri x)) + ε ^ 2) - ε
        rw [av_inv cψ c0 z0 (peri_sec hx)])) _ _ _ eL] at eT
      --> eT : wt q * kinetic m (fun x => √(av (fun x => ψ x ^ 2) x + ε ^ 2) - ε) (sec q) = T (muOf m) q a b c a b c
      rw [← eT]; /-> ⊢ wt q * kinetic m (fun x => √(av (fun x => ψ x ^ 2) x + ε ^ 2) - ε) (sec q) ≤ wt q * av (kinetic m ψ) (sec q) -/ exact mul_le_mul_of_nonneg_left (ostenhof hm hψ cψ hε _).2 (wt_pos hq).le
  --> f : Fn;  hf : f.v = fun q => √(av (fun x => ψ x ^ 2) (sec q) + ε ^ 2) - ε
  --> le : ∀ q ∈ O, TT (muOf m) f f q ≤ wt q * av (kinetic m ψ) (sec q)
  have ad : Adm (muOf m) f := ⟨cp.mono fun q _ h => by simp [hf, h, hε.le],
    (Bd.wt.mul b1).mono (TT_meas ..) fun q hq => (abs_of_nonneg (T_nonneg (muOf_pos hm) hq ..)).trans_le (le q hq)⟩
  refine (h f ad).trans ((ad.hi E).le (hi.add ((hj.mul 2).mul ε)) fun q hq => ?_)
  --> q : P;  hq : q ∈ O
  --> ⊢ TT (muOf m) f f q + vw E q * f.v q ^ 2 ≤ … + ε * (2 * (|vw E q| * √(av (fun x => ψ x ^ 2) (sec q))))
  have r0 : 0 ≤ av (ψ · ^ 2) (sec q) := integral_nonneg fun _ => sq_nonneg _
  have := le q hq
  --> this : TT (muOf m) f f q ≤ wt q * av (kinetic m ψ) (sec q)
  simp only [hf]
  --> ⊢ TT (muOf m) f f q + vw E q * (√(av (fun x => ψ x ^ 2) (sec q) + ε ^ 2) - ε) ^ 2 ≤ …
  generalize av (ψ · ^ 2) (sec q) = r at r0
  --> r : ℝ;  r0 : 0 ≤ r
  --> ⊢ TT (muOf m) f f q + vw E q * (√(r + ε ^ 2) - ε) ^ 2 ≤ wt q * av (kinetic m ψ) (sec q) + vw E q * r + ε * (2 * (|vw E q| * √r))
  have s1 := Real.sq_sqrt (show 0 ≤ r + ε ^ 2 by positivity)
  --> s1 : √(r + ε ^ 2) ^ 2 = r + ε ^ 2
  have s2 : ε ≤ √(r + ε ^ 2) := Real.le_sqrt_of_sq_le (by linarith)
  have s3 : √(r + ε ^ 2) ≤ √r + ε := Real.sqrt_le_iff.2 ⟨by positivity, by nlinarith [Real.sq_sqrt r0, Real.sqrt_nonneg r]⟩
  have s4 : -vw E q * (√(r + ε ^ 2) - ε) ≤ |vw E q| * √r := mul_le_mul (neg_le_abs _) (by linarith) (by linarith) (abs_nonneg _)
  rw [sub_sq, s1]; /-> ⊢ TT (muOf m) f f q + vw E q * (r + ε ^ 2 - 2 * √(r + ε ^ 2) * ε + ε ^ 2) ≤ … -/ linarith [mul_le_mul_of_nonneg_left s4 hε.le]

end TB
end

/-! ## Chebyshev series, and the radial functions -/
noncomputable section
namespace TB
open Polynomial Finset

/-- Chebyshev polynomials, with the first one halved. -/
def hf (j : ℕ) : ℝ := if j = 0 then 1 / 2 else 1
def ce (j : ℕ) : ℝ[X] := hf j • Chebyshev.T ℝ j
def ch (d j : ℕ) (x : ℝ) : ℝ := (derivative^[d] (ce j)).eval x
lemma ch_deriv (d j x) : HasDerivAt (ch d j) (ch (d + 1) j x) x := by
  rw [ch, Function.iterate_succ_apply']; /-> ⊢ HasDerivAt (ch d j) (eval x (derivative ((⇑derivative)^[d] (ce j)))) x -/ exact Polynomial.hasDerivAt _ x
@[fun_prop] lemma ch_cont (d j) : Continuous (ch d j) := Polynomial.continuous _
lemma ch_smooth (d j) : ContDiff ℝ (⊤ : ℕ∞) (ch d j) := Polynomial.contDiff_aeval (derivative^[d] (ce j)) _
lemma ch_zero (j x) : ch 0 j x = hf j * (Chebyshev.T ℝ j).eval x := by simp [ch, ce]

def DD (n : ℕ) (c : ℕ → ℝ) (j : ℕ) : ℝ := ∑ t ∈ range ((n - j) / 2), ((2 * (j + 1 + 2 * t) : ℕ) : ℝ) * c (j + 1 + 2 * t)
lemma DD_out {n j : ℕ} (c) (h : n ≤ j) : DD n c j = 0 := by simp [DD, Nat.sub_eq_zero_of_le h]

lemma U_sum (n : ℕ) : Chebyshev.U ℝ (n - 1) = ∑ j ∈ range n, (if (n + j) % 2 = 1 then 2 else 0 : ℝ) • ce j := by
  induction n using Nat.twoStepInduction with
  --> ⊢ Chebyshev.U ℝ (↑0 - 1) = ∑ j ∈ range 0, (if (0 + j) % 2 = 1 then 2 else 0) • ce j
  | zero => simp
  --> ⊢ Chebyshev.U ℝ (↑1 - 1) = ∑ j ∈ range 1, (if (1 + j) % 2 = 1 then 2 else 0) • ce j
  | one => simp [ce, hf, smul_smul]
  | more n ih _ =>
    --> ih : Chebyshev.U ℝ (↑n - 1) = ∑ j ∈ range n, (if (n + j) % 2 = 1 then 2 else 0) • ce j
    --> a✝ : Chebyshev.U ℝ (↑(n + 1) - 1) = ∑ j ∈ range (n + 1), (if (n + 1 + j) % 2 = 1 then 2 else 0) • ce j
    --> ⊢ Chebyshev.U ℝ (↑(n + 2) - 1) = ∑ j ∈ range (n + 2), (if (n + 2 + j) % 2 = 1 then 2 else 0) • ce j
    have e (j) : (n + 2 + j) % 2 = (n + j) % 2 := by omega
    rw [sum_range_succ, sum_range_succ, if_neg (by omega), if_pos (by omega)]
    --> ⊢ Chebyshev.U ℝ (↑(n + 2) - 1) = ∑ x ∈ range n, (if (n + 2 + x) % 2 = 1 then 2 else 0) • ce x + 0 • ce n + 2 • ce (n + 1)
    simp only [e, ← ih]
    --> ⊢ Chebyshev.U ℝ (↑(n + 2) - 1) = Chebyshev.U ℝ (↑n - 1) + 0 • ce n + 2 • ce (n + 1)
    have := Chebyshev.U_eq_two_mul_T_add_U ℝ (n - 1)
    --> this : Chebyshev.U ℝ (↑n - 1 + 2) = 2 * Chebyshev.T ℝ (↑n - 1 + 2) + Chebyshev.U ℝ (↑n - 1)
    rw [show ((n + 2 : ℕ) : ℤ) - 1 = n - 1 + 2 by omega, this, show (n : ℤ) - 1 + 2 = n + 1 by omega]
    --> ⊢ 2 * Chebyshev.T ℝ (↑n + 1) + Chebyshev.U ℝ (↑n - 1) = Chebyshev.U ℝ (↑n - 1) + 0 • ce n + 2 • ce (n + 1)
    simp [ce, hf, two_smul]; /-> ⊢ … = Chebyshev.U ℝ (↑n - 1) + (Chebyshev.T ℝ (↑n + 1) + Chebyshev.T ℝ (↑n + 1)) -/ ring

lemma DD_poly (n : ℕ) (c : ℕ → ℝ) : derivative (∑ j ∈ range n, c j • ce j) = ∑ j ∈ range n, DD n c j • ce j := by
  induction n with
  --> ⊢ derivative (∑ j ∈ range 0, c j • ce j) = ∑ j ∈ range 0, DD 0 c j • ce j
  | zero => simp
  | succ n ih =>
    --> ih : derivative (∑ j ∈ range n, c j • ce j) = ∑ j ∈ range n, DD n c j • ce j
    --> ⊢ derivative (∑ j ∈ range (n + 1), c j • ce j) = ∑ j ∈ range (n + 1), DD (n + 1) c j • ce j
    have e : derivative (ce n) = (n : ℝ) • Chebyshev.U ℝ (n - 1) := by
      rcases eq_or_ne n 0 with rfl | h
      --> ih : derivative (∑ j ∈ range 0, c j • ce j) = ∑ j ∈ range 0, DD 0 c j • ce j
      --> ⊢ derivative (ce 0) = ↑0 • Chebyshev.U ℝ (↑0 - 1)
      · simp [ce]
      --> h : n ≠ 0
      · simp [ce, hf, h, Chebyshev.T_derivative_eq_U, smul_eq_C_mul]
    rw [sum_range_succ, sum_range_succ, derivative_add, ih, derivative_smul, e, U_sum, show DD (n + 1) c n = 0 by simp [DD], zero_smul,
      add_zero, Finset.smul_sum, Finset.smul_sum, ← sum_add_distrib]
    --> ⊢ ∑ x ∈ range n, (DD n c x • ce x + c n • ↑n • (if (n + x) % 2 = 1 then 2 else 0) • ce x) = ∑ x ∈ range n, DD (n + 1) c x • ce x
    refine sum_congr rfl fun j hj => ?_
    --> j : ℕ;  hj : j ∈ range n
    --> ⊢ DD n c j • ce j + c n • ↑n • (if (n + j) % 2 = 1 then 2 else 0) • ce j = DD (n + 1) c j • ce j
    rw [mem_range] at hj
    --> hj : j < n
    rw [smul_smul, smul_smul, ← add_smul]; congr 1
    --> ⊢ (DD n c j + c n * ↑n * if (n + j) % 2 = 1 then 2 else 0) = DD (n + 1) c j
    unfold DD; split_ifs with h
    --> h : (n + j) % 2 = 1
    --> ⊢ ∑ t ∈ range ((n - j) / 2), ↑(2 * (j + 1 + 2 * t)) * c (j + 1 + 2 * t) + c n * ↑n * 2 = ∑ t ∈ range ((n + 1 - j) / 2), ↑(2 * (j + 1 + 2 * t)) * c (j + 1 + 2 * t)
    · rw [show (n + 1 - j) / 2 = (n - j) / 2 + 1 by omega, sum_range_succ, show j + 1 + 2 * ((n - j) / 2) = n by omega]; push_cast; /-> ⊢ ∑ x ∈ range ((n - j) / 2), 2 * (↑j + 1 + 2 * ↑x) * c (j + 1 + 2 * x) + c n * ↑n * 2 = ∑ x ∈ range ((n - j) / 2), 2 * (↑j + 1 + 2 * ↑x) * c (j + 1 + 2 * x) + 2 * ↑n * c n -/ ring
    --> h : ¬(n + j) % 2 = 1
    --> ⊢ ∑ t ∈ range ((n - j) / 2), ↑(2 * (j + 1 + 2 * t)) * c (j + 1 + 2 * t) + c n * ↑n * 0 = ∑ t ∈ range ((n + 1 - j) / 2), ↑(2 * (j + 1 + 2 * t)) * c (j + 1 + 2 * t)
    · rw [show (n + 1 - j) / 2 = (n - j) / 2 by omega]; /-> ⊢ … = ∑ t ∈ range ((n - j) / 2), … -/ simp

lemma DD_sum (n d : ℕ) (c : ℕ → ℝ) (x : ℝ) : ∑ j ∈ range n, DD n c j * ch d j x = ∑ j ∈ range n, c j * ch (d + 1) j x := by
  simpa [ch, iterate_derivative_sum, eval_finsetSum] using congr((derivative^[d] $((DD_poly n c).symm)).eval x)

lemma sum_supp {n N : ℕ} {f : ℕ → ℝ} (le : n ≤ N) (h : ∀ j, n ≤ j → j < N → f j = 0) : ∑ j ∈ range N, f j = ∑ j ∈ range n, f j :=
  (sum_subset (range_mono le) fun j a b => h j (by simpa using b) (by simpa using a)).symm

lemma two_sided {n : ℕ} {c : ℕ → ℝ} (h : ∀ j, n ≤ j → c j = 0) (x : ℝ) :
    ∑' z : ℤ, c z.natAbs * (Chebyshev.T ℝ z).eval x = 2 * ∑ j ∈ range n, c j * ch 0 j x := by
  rw [← sum_supp (Nat.le_succ n) fun j a _ => by simp [h j a]]
  --> ⊢ ∑' (z : ℤ), c z.natAbs * eval x (Chebyshev.T ℝ z) = 2 * ∑ j ∈ range n.succ, c j * ch 0 j x
  have a : HasSum (fun j : ℕ => c j * (Chebyshev.T ℝ j).eval x) _ :=
    hasSum_sum_of_ne_finset_zero (s := range (n + 1)) fun j hj => by simp [h j (by simp at hj; /-> j : ℕ;  hj : n < j  ⊢ n ≤ j -/ omega)]
  --> a : HasSum (fun j => c j * eval x (Chebyshev.T ℝ ↑j)) (∑ b ∈ range (n + 1), c b * eval x (Chebyshev.T ℝ ↑b))
  have b : HasSum (fun j : ℕ => c (j + 1) * (Chebyshev.T ℝ (-(j + 1))).eval x) _ :=
    hasSum_sum_of_ne_finset_zero (s := range n) fun j hj => by simp [h (j + 1) (by simp at hj; /-> j : ℕ;  hj : n ≤ j  ⊢ n ≤ j + 1 -/ omega)]
  --> b : HasSum (fun j => c (j + 1) * eval x (Chebyshev.T ℝ (-(↑j + 1)))) (∑ b ∈ range n, c (b + 1) * eval x (Chebyshev.T ℝ (-(↑b + 1))))
  rw [(HasSum.of_nat_of_neg_add_one (f := fun z : ℤ => c z.natAbs * (Chebyshev.T ℝ z).eval x) a b).tsum_eq]
  --> ⊢ ∑ b ∈ range (n + 1), c b * eval x (Chebyshev.T ℝ ↑b) + ∑ b ∈ range n, c (b + 1) * eval x (Chebyshev.T ℝ (-(↑b + 1))) = …
  simp only [sum_range_succ', Chebyshev.T_neg]; simp [ch_zero, hf]; /-> ⊢ ∑ x_1 ∈ range n, c (x_1 + 1) * eval x (Chebyshev.T ℝ (↑x_1 + 1)) + c 0 + ∑ x_1 ∈ range n, c (x_1 + 1) * eval x (Chebyshev.T ℝ (↑x_1 + 1)) = 2 * (∑ x_1 ∈ range n, c (x_1 + 1) * eval x (Chebyshev.T ℝ (↑x_1 + 1)) + c 0 * 2⁻¹) -/ ring

lemma mul_T {n N m : ℕ} {c : ℕ → ℝ} (h : ∀ j, n ≤ j → c j = 0) (le : n + m ≤ N) (x : ℝ) :
    ∑ j ∈ range N, (c (j + m) + c (j - m + (m - j))) * ch 0 j x = 2 * (Chebyshev.T ℝ m).eval x * ∑ j ∈ range n, c j * ch 0 j x := by
  have s (t : ℤ) (g : ℤ → ℝ) : Summable fun z : ℤ => c (z + t).natAbs * g z :=
    summable_of_ne_finset_zero (s := Finset.Icc (-n - t) (n - t)) fun z hz => by rw [h _ (by rw [Finset.mem_Icc] at hz; omega), zero_mul]
  have a := two_sided (n := N) (c := fun j => c (j + m) + c (j - m + (m - j))) (fun j hj => by rw [h _ (by omega), h _ (by omega), add_zero]) x
  --> a : ∑' (z : ℤ), (c (z.natAbs + m) + c (z.natAbs - m + (m - z.natAbs))) * eval x (Chebyshev.T ℝ z) = 2 * ∑ j ∈ range N, (c (j + m) + c (j - m + (m - j))) * ch 0 j x
  have e (z : ℤ) : c (z.natAbs + m) + c (z.natAbs - m + (m - z.natAbs)) = c (z + m).natAbs + c (z + -m).natAbs := by
    rcases le_total 0 z with k | k
    --> k : 0 ≤ z
    · congr 2 <;> omega
    --> k : z ≤ 0
    · rw [add_comm]; /-> ⊢ c (z.natAbs - m + (m - z.natAbs)) + c (z.natAbs + m) = c (z + ↑m).natAbs + c (z + -↑m).natAbs -/ congr 2 <;> omega
  have sh (t : ℤ) : ∑' z : ℤ, c (z + t).natAbs * (Chebyshev.T ℝ z).eval x = ∑' z : ℤ, c (z + 0).natAbs * (Chebyshev.T ℝ (z - t)).eval x := by
    rw [← (Equiv.subRight t).tsum_eq]; /-> ⊢ ∑' (c_1 : ℤ), c ((Equiv.subRight t) c_1 + t).natAbs * eval x (Chebyshev.T ℝ ((Equiv.subRight t) c_1)) = … -/ simp
  simp only [e] at a
  --> a : ∑' (z : ℤ), (c (z + ↑m).natAbs + c (z + -↑m).natAbs) * eval x (Chebyshev.T ℝ z) = …
  rw [tsum_congr fun _ => add_mul .., (s ..).tsum_add (s ..), sh, sh, ← (s ..).tsum_add (s ..),
    tsum_congr (g := fun z : ℤ => 2 * (Chebyshev.T ℝ m).eval x * (c z.natAbs * (Chebyshev.T ℝ z).eval x)) fun z => by
      --> a : ∑' (b : ℤ), (c (b + 0).natAbs * eval x (Chebyshev.T ℝ (b - ↑m)) + c (b + 0).natAbs * eval x (Chebyshev.T ℝ (b - -↑m))) = …
      --> z : ℤ
      --> ⊢ c (z + 0).natAbs * eval x (Chebyshev.T ℝ (z - ↑m)) + c (z + 0).natAbs * eval x (Chebyshev.T ℝ (z - -↑m)) = 2 * eval x (Chebyshev.T ℝ ↑m) * (c z.natAbs * eval x (Chebyshev.T ℝ z))
      have := congr(($(Chebyshev.T_mul_T ℝ z m)).eval x)
      --> this : eval x (2 * Chebyshev.T ℝ z * Chebyshev.T ℝ ↑m) = eval x (Chebyshev.T ℝ (z + ↑m) + Chebyshev.T ℝ (z - ↑m))
      simp only [eval_mul, eval_add, eval_ofNat] at this
      --> this : 2 * eval x (Chebyshev.T ℝ z) * eval x (Chebyshev.T ℝ ↑m) = eval x (Chebyshev.T ℝ (z + ↑m)) + eval x (Chebyshev.T ℝ (z - ↑m))
      simp only [add_zero, sub_neg_eq_add]; linear_combination -c z.natAbs * this, tsum_mul_left, two_sided h] at a
  --> a : 2 * eval x (Chebyshev.T ℝ ↑m) * (2 * ∑ j ∈ range n, c j * ch 0 j x) = …
  linarith

def ev2 (na nb d e : ℕ) (c : ℕ → ℕ → ℝ) (a b : ℝ) : ℝ := ∑ j ∈ range na, (∑ k ∈ range nb, c j k * ch e k b) * ch d j a
lemma ev2_swap (na nb d e c a b) : ev2 na nb d e c a b = ev2 nb na e d (fun k j => c j k) b a := by
  simp only [ev2, sum_mul]; rw [sum_comm]; /-> ⊢ ∑ y ∈ range nb, ∑ x ∈ range na, c x y * ch e y b * ch d x a = ∑ x ∈ range nb, ∑ i ∈ range na, c i x * ch d i a * ch e x b -/ simp only [mul_right_comm]
lemma ev2_db (na nb d e) (c : ℕ → ℕ → ℝ) (a b) : ev2 na nb d e (fun j k => DD nb (c j) k) a b = ev2 na nb d (e + 1) c a b := by
  simp only [ev2, DD_sum]
lemma ev2_da (na nb d e) (c : ℕ → ℕ → ℝ) (a b) : ev2 na nb d e (fun j k => DD na (c · k) j) a b = ev2 na nb (d + 1) e c a b := by
  rw [ev2_swap, ev2_db, ev2_swap]
lemma ev2_sum (na nb d e n) (c : ℕ → ℕ → ℕ → ℝ) (a b) :
    ev2 na nb d e (fun j k => ∑ t ∈ range n, c t j k) a b = ∑ t ∈ range n, ev2 na nb d e (c t) a b := by
  simp only [ev2, sum_mul]; rw [sum_comm (s := range n)]; /-> ⊢ ∑ x ∈ range na, ∑ x_1 ∈ range nb, ∑ i ∈ range n, c i x x_1 * ch e x_1 b * ch d x a = ∑ y ∈ range na, ∑ x ∈ range n, ∑ i ∈ range nb, c x y i * ch e i b * ch d y a -/ exact sum_congr rfl fun _ _ => sum_comm
lemma ev2_smul (na nb d e) (w : ℝ) (c : ℕ → ℕ → ℝ) (a b) : ev2 na nb d e (fun j k => w * c j k) a b = w * ev2 na nb d e c a b := by
  simp only [ev2, sum_mul, mul_sum, mul_assoc]
def Supp (na nb : ℕ) (c : ℕ → ℕ → ℝ) : Prop := ∀ j k, na ≤ j ∨ nb ≤ k → c j k = 0
lemma Supp.da {na nb c} (h : Supp na nb c) : Supp na nb fun j k => DD na (c · k) j := fun j k o =>
  o.elim (DD_out _) fun o => by simp [DD, h _ k (.inr o)]
lemma Supp.db {na nb c} (h : Supp na nb c) : Supp na nb fun j k => DD nb (c j) k := fun j k o =>
  o.elim (fun o => by simp [DD, h j _ (.inl o)]) (DD_out _)
lemma ev2_mul {na nb ma mb m l c} (h : Supp na nb c) (ha : na + m ≤ ma) (hb : nb + l ≤ mb) (a b) :
    ev2 ma mb 0 0 (fun j k => c (j + m) (k + l) + c (j - m + (m - j)) (k + l) + (c (j + m) (k - l + (l - k)) + c (j - m + (m - j)) (k - l + (l - k)))) a b
      = 4 * (Chebyshev.T ℝ m).eval a * (Chebyshev.T ℝ l).eval b * ev2 na nb 0 0 c a b := by
  have e (j) := mul_T (c := fun k => c (j + m) k + c (j - m + (m - j)) k) (fun k o => by simp [h _ k (.inr o)]) hb b
  --> e : ∀ (j : ℕ), ∑ j_1 ∈ range mb, (c (j + m) (j_1 + l) + c (j - m + (m - j)) (j_1 + l) + (c (j + m) (j_1 - l + (l - j_1)) + c (j - m + (m - j)) (j_1 - l + (l - j_1)))) * ch 0 j_1 b = 2 * eval b (Chebyshev.T ℝ ↑l) * ∑ j_1 ∈ range nb, (c (j + m) j_1 + c (j - m + (m - j)) j_1) * ch 0 j_1 b
  have f := mul_T (c := fun j => ∑ k ∈ range nb, c j k * ch 0 k b) (fun j o => by simp [h j _ (.inl o)]) ha a
  --> f : ∑ j ∈ range ma, (∑ k ∈ range nb, c (j + m) k * ch 0 k b + ∑ k ∈ range nb, c (j - m + (m - j)) k * ch 0 k b) * ch 0 j a = 2 * eval a (Chebyshev.T ℝ ↑m) * ∑ j ∈ range na, (∑ k ∈ range nb, c j k * ch 0 k b) * ch 0 j a
  simp only [← sum_add_distrib, ← add_mul] at f
  --> f : ∑ x ∈ range ma, (∑ x_1 ∈ range nb, (c (x + m) x_1 + c (x - m + (m - x)) x_1) * ch 0 x_1 b) * ch 0 x a = …
  simp only [ev2, e, mul_assoc, ← mul_sum, f]; /-> ⊢ 2 * (eval b (Chebyshev.T ℝ ↑l) * (2 * (eval a (Chebyshev.T ℝ ↑m) * ∑ j ∈ range na, (∑ k ∈ range nb, c j k * ch 0 k b) * ch 0 j a))) = 4 * (eval a (Chebyshev.T ℝ ↑m) * (eval b (Chebyshev.T ℝ ↑l) * ∑ j ∈ range na, (∑ k ∈ range nb, c j k * ch 0 k b) * ch 0 j a)) -/ ring

/-- `f` is integrable on `s`, with integral `I`. -/
def H1 (s : Set ℝ) (f : ℝ → ℝ) (I : ℝ) : Prop := IntegrableOn f s ∧ ∫ x in s, f x = I

open Real in
lemma H1.cos {f g : ℝ → ℝ} (c : Continuous g) (h : ∀ t, 0 < sin t → sin t * f (cos t) = g t) :
    H1 (Set.Ioo (-1) 1) f (∫ t in 0..π, g t) := by
  have im : Real.cos '' Set.Ioo 0 π = Set.Ioo (-1) 1 := cosPartialHomeomorph.image_source_eq_target
  have inj : Set.InjOn Real.cos (Set.Ioo 0 π) := injOn_cos.mono Set.Ioo_subset_Icc_self
  have d (x) (_ : x ∈ Set.Ioo 0 π) := (hasDerivAt_cos x).hasDerivWithinAt (s := Set.Ioo 0 π)
  --> d : ∀ x ∈ Set.Ioo 0 π, HasDerivWithinAt Real.cos (-sin x) (Set.Ioo 0 π) x
  have e : Set.EqOn (fun x => |-sin x| • f (Real.cos x)) g (Set.Ioo 0 π) := fun x hx => by
    --> x : ℝ;  hx : x ∈ Set.Ioo 0 π  ⊢ (fun x => |(-sin x)| • f (Real.cos x)) x = g x
    have := sin_pos_of_mem_Ioo hx; /-> this : 0 < sin x -/ simpa [abs_of_pos this] using h x this
  rw [H1, ← im, integrableOn_image_iff_integrableOn_abs_deriv_smul measurableSet_Ioo d inj,
    integral_image_eq_integral_abs_deriv_smul measurableSet_Ioo d inj, integrableOn_congr_fun e measurableSet_Ioo,
    setIntegral_congr_fun measurableSet_Ioo e, intervalIntegral.integral_of_le pi_pos.le, integral_Ioc_eq_integral_Ioo]
  --> ⊢ IntegrableOn g (Set.Ioo 0 π) volume ∧ ∫ (x : ℝ) in Set.Ioo 0 π, g x ∂volume = ∫ (t : ℝ) in Set.Ioo 0 π, g t ∂volume
  exact ⟨c.integrableOn_Icc.mono_set Set.Ioo_subset_Icc_self, rfl⟩

open Real in
lemma ch_cos (i j : ℕ) (t : ℝ) : ch 0 i (cos t) * ch 0 j (cos t) = hf i * hf j / 2 * (cos ((i + j : ℕ) * t) + cos ((i - j + (j - i) : ℕ) * t)) := by
  simp only [ch_zero, Chebyshev.T_real_cos]
  --> ⊢ hf i * cos (↑↑i * t) * (hf j * cos (↑↑j * t)) = …
  rcases le_total i j with h | h <;> simp [Nat.sub_eq_zero_of_le h, Nat.cast_sub h, add_mul, sub_mul, cos_add, cos_sub] <;> ring

open Real in
lemma gram_cheb (i j : ℕ) : H1 (Set.Ioo (-1) 1) (fun x => ch 0 i x * ch 0 j x * (√(1 - x ^ 2))⁻¹) (if i = j then π / 2 * hf i else 0) := by
  have ic (n : ℕ) : ∫ t in 0..π, cos (n * t) = if n = 0 then π else 0 := by
    split_ifs with h
    --> h : n = 0  ⊢ ∫ (t : ℝ) in 0..π, cos (↑n * t) = π
    · simp [h]
    --> h : ¬n = 0  ⊢ ∫ (t : ℝ) in 0..π, cos (↑n * t) = 0
    · rw [intervalIntegral.integral_comp_mul_left _ (by simpa using h)]; /-> ⊢ (↑n)⁻¹ • ∫ (x : ℝ) in ↑n * 0..↑n * π, cos x = 0 -/ simp
  convert H1.cos (f := fun x => ch 0 i x * ch 0 j x * (√(1 - x ^ 2))⁻¹)
    (g := fun t => hf i * hf j / 2 * (cos ((i + j : ℕ) * t) + cos ((i - j + (j - i) : ℕ) * t))) (by fun_prop)
    (fun t h => by rw [ch_cos, ← sin_sq, sqrt_sq h.le]; field_simp) using 1
  --> ⊢ (if i = j then π / 2 * hf i else 0) = ∫ (t : ℝ) in 0..π, hf i * hf j / 2 * (cos (↑(i + j) * t) + cos (↑(i - j + (j - i)) * t))
  rw [intervalIntegral.integral_const_mul, intervalIntegral.integral_add (Continuous.intervalIntegrable (by fun_prop) ..)
    (Continuous.intervalIntegrable (by fun_prop) ..), ic, ic]
  --> ⊢ (if i = j then π / 2 * hf i else 0) = hf i * hf j / 2 * ((if i + j = 0 then π else 0) + if i - j + (j - i) = 0 then π else 0)
  unfold hf; /-> ⊢ (if i = j then π / 2 * if i = 0 then 1 / 2 else 1 else 0) = ((if i = 0 then 1 / 2 else 1) * if j = 0 then 1 / 2 else 1) / 2 * … -/ split_ifs <;> first | omega | ring

def intT (n : ℕ) : ℝ := if n % 2 = 0 then 1 / (1 - n * n) else 0
def gl (i j : ℕ) : ℝ := hf i * hf j * (intT (i + j) + intT (i - j + (j - i)))

open Real in
lemma gram_flat (i j : ℕ) : H1 (Set.Ioo (-1) 1) (fun x => ch 0 i x * ch 0 j x * 1) (gl i j) := by
  have is (c : ℝ) : ∫ t in 0..π, sin (c * t) = (1 - cos (c * π)) / c := by
    rcases eq_or_ne c 0 with h | h
    --> h : c = 0
    · simp [h]
    --> h : c ≠ 0
    · rw [intervalIntegral.integral_comp_mul_left _ h]; simp; /-> ⊢ c⁻¹ * (1 - cos (c * π)) = (1 - cos (c * π)) / c -/ ring
  have ic (n : ℕ) : ∫ t in 0..π, sin t * cos (n * t) = 2 * intT n := by
    have (t : ℝ) : sin t * cos (n * t) = (sin ((n + 1) * t) - sin ((n - 1) * t)) / 2 := by
      simp only [add_mul, sub_mul, one_mul, sin_add, sin_sub]; /-> ⊢ sin t * cos (↑n * t) = (sin (↑n * t) * cos t + cos (↑n * t) * sin t - (sin (↑n * t) * cos t - cos (↑n * t) * sin t)) / 2 -/ ring
    simp only [this]
    --> ⊢ ∫ (t : ℝ) in 0..π, (sin ((↑n + 1) * t) - sin ((↑n - 1) * t)) / 2 = 2 * intT n
    rw [intervalIntegral.integral_div, intervalIntegral.integral_sub (Continuous.intervalIntegrable (by fun_prop) ..)
      (Continuous.intervalIntegrable (by fun_prop) ..), is, is, add_mul, sub_mul, one_mul, cos_add_pi, cos_sub_pi, cos_nat_mul_pi, intT]
    --> ⊢ ((1 - -(-1) ^ n) / (↑n + 1) - (1 - -(-1) ^ n) / (↑n - 1)) / 2 = 2 * if n % 2 = 0 then 1 / (1 - ↑n * ↑n) else 0
    split_ifs with h
    --> h : n % 2 = 0
    --> ⊢ ((1 - -(-1) ^ n) / (↑n + 1) - (1 - -(-1) ^ n) / (↑n - 1)) / 2 = 2 * (1 / (1 - ↑n * ↑n))
    · have a : (n : ℝ) - 1 ≠ 0 := sub_ne_zero.2 (by norm_cast; /-> ⊢ ¬n = 1 -/ omega)
      rw [(Nat.even_iff.2 h).neg_one_pow, show (1 : ℝ) - n * n = -((n - 1) * (n + 1)) by ring]; field_simp; /-> ⊢ (1 - -1) * (↑n - 1 - (↑n + 1)) = -2 ^ 2 -/ ring
    --> h : ¬n % 2 = 0  ⊢ ((1 - -(-1) ^ n) / (↑n + 1) - (1 - -(-1) ^ n) / (↑n - 1)) / 2 = 2 * 0
    · rw [(Nat.odd_iff.2 (by omega)).neg_one_pow]; /-> ⊢ ((1 - - -1) / (↑n + 1) - (1 - - -1) / (↑n - 1)) / 2 = 2 * 0 -/ simp
  convert H1.cos (f := fun x => ch 0 i x * ch 0 j x * 1)
    (g := fun t => hf i * hf j / 2 * (sin t * cos ((i + j : ℕ) * t) + sin t * cos ((i - j + (j - i) : ℕ) * t))) (by fun_prop)
    (fun t h => by rw [ch_cos]; ring) using 1
  --> ⊢ gl i j = ∫ (t : ℝ) in 0..π, hf i * hf j / 2 * (sin t * cos (↑(i + j) * t) + sin t * cos (↑(i - j + (j - i)) * t))
  rw [intervalIntegral.integral_const_mul, intervalIntegral.integral_add (Continuous.intervalIntegrable (by fun_prop) ..)
    (Continuous.intervalIntegrable (by fun_prop) ..), ic, ic, gl]; /-> ⊢ hf i * hf j * (intT (i + j) + intT (i - j + (j - i))) = hf i * hf j / 2 * (2 * intT (i + j) + 2 * intT (i - j + (j - i))) -/ ring

def bas (l : ℝ) (n : ℕ) (S : ℝ) : ℝ := S ^ l * max (1 - S) 0 ^ n
lemma bas_cont {l : ℝ} (h : 0 ≤ l) (n) : Continuous (bas l n) := (Real.continuous_rpow_const h).mul (by fun_prop)
lemma bas_out (l : ℝ) {n : ℕ} (h : n ≠ 0) {S : ℝ} (k : 1 ≤ S) : bas l n S = 0 := by simp [bas, k, h]
lemma bas_succ (l : ℝ) {n : ℕ} (h : n ≠ 0) (S : ℝ) : bas l (n + 1) S = (1 - S) * bas l n S := by
  rcases le_total 1 S with k | k
  --> k : 1 ≤ S
  · simp [bas_out, h, k]
  --> k : S ≤ 1
  · simp [bas, k]; /-> ⊢ S ^ l * (1 - S) ^ (n + 1) = (1 - S) * (S ^ l * (1 - S) ^ n) -/ ring
lemma bas_deriv (l : ℝ) {n : ℕ} (h : n ≠ 0) {S : ℝ} (k : 0 < S) :
    HasDerivAt (bas l (n + 1)) (((l + (n + 1)) * bas l (n + 1) S - (n + 1) * bas l n S) / S) S := by
  have d : ∀ t : ℝ, HasDerivAt (fun t : ℝ => max t 0 ^ (n + 1)) ((n + 1) * max t 0 ^ n) t := by
    refine hasDerivAt_of_hasDerivAt_of_ne' (x := 0) (fun t ht => ?_) (by fun_prop) (by fun_prop)
    --> t : ℝ;  ht : t ≠ 0
    rcases ht.lt_or_gt with o | o
    --> o : t < 0
    · exact ((hasDerivAt_const t 0).congr_of_eventuallyEq ((gt_mem_nhds o).mono fun y hy => by simp [hy.le])).congr_deriv (by simp [o.le, h])
    --> o : 0 < t
    · exact ((hasDerivAt_pow (n + 1) t).congr_of_eventuallyEq ((lt_mem_nhds o).mono fun y hy => by simp [hy.le])).congr_deriv (by simp [o.le])
  refine ((Real.hasDerivAt_rpow_const (p := l) (.inl k.ne')).mul ((d _).comp S ((hasDerivAt_id' S).const_sub 1))).congr_deriv ?_
  --> ⊢ l * S ^ (l - 1) * ((fun t => max t 0 ^ (n + 1)) ∘ fun x => 1 - x) S + S ^ l * ((↑n + 1) * max (1 - S) 0 ^ n * -1) = … / S
  have := bas_succ l h S
  --> this : bas l (n + 1) S = (1 - S) * bas l n S
  simp only [bas, Function.comp, Real.rpow_sub_one k.ne'] at this ⊢
  --> this : S ^ l * max (1 - S) 0 ^ (n + 1) = (1 - S) * (S ^ l * max (1 - S) 0 ^ n)
  --> ⊢ l * (S ^ l / S) * max (1 - S) 0 ^ (n + 1) + … = ((l + (↑n + 1)) * (S ^ l * max (1 - S) 0 ^ (n + 1)) - (↑n + 1) * (S ^ l * max (1 - S) 0 ^ n)) / S
  rw [eq_div_iff k.ne']; linear_combination (norm := skip) -(n + 1) * this
  --> ⊢ (… + …) * S + -(↑n + 1) * ((1 - S) * (S ^ l * max (1 - S) 0 ^ n)) - (… - … + -(↑n + 1) * (S ^ l * max (1 - S) 0 ^ (n + 1))) = 0
  field_simp; /-> ⊢ S ^ l * (l * max (1 - S) 0 ^ (n + 1) + -(S * (↑n + 1) * max (1 - S) 0 ^ n) + -((1 - S) * (↑n + 1) * max (1 - S) 0 ^ n) - (max (1 - S) 0 ^ (n + 1) * (l + (↑n + 1)) - (↑n + 1) * max (1 - S) 0 ^ n + -(max (1 - S) 0 ^ (n + 1) * (↑n + 1)))) = 0 -/ ring

def beta (l : ℝ) (n : ℕ) : ℝ := n.factorial / ∏ j ∈ range (n + 1), (l + j)
lemma beta_add (l : ℝ) (n t : ℕ) : beta l (n + t) = beta l n * ∏ u ∈ range t, (((n + 1 + u : ℕ) : ℝ) / (l + (n + 1 + u : ℕ))) := by
  induction t with
  --> ⊢ beta l (n + 0) = beta l n * ∏ u ∈ range 0, ↑(n + 1 + u) / (l + ↑(n + 1 + u))
  | zero => simp
  | succ t ih =>
    --> ih : beta l (n + t) = beta l n * ∏ u ∈ range t, ↑(n + 1 + u) / (l + ↑(n + 1 + u))
    --> ⊢ beta l (n + (t + 1)) = beta l n * ∏ u ∈ range (t + 1), ↑(n + 1 + u) / (l + ↑(n + 1 + u))
    rw [prod_range_succ, ← mul_assoc, ← ih, beta, beta, ← add_assoc, prod_range_succ, Nat.factorial_succ, div_mul_div_comm]
    --> ⊢ ↑((n + t + 1) * (n + t).factorial) / ((∏ x ∈ range (n + t + 1), (l + ↑x)) * (l + ↑(n + t + 1))) = ↑(n + t).factorial * ↑(n + 1 + t) / ((∏ j ∈ range (n + t + 1), (l + ↑j)) * (l + ↑(n + 1 + t)))
    congr 1 <;> push_cast <;> ring
lemma bas_int {l l' : ℝ} (h : 0 ≤ l) (h' : 0 ≤ l') {n : ℕ} (n0 : n ≠ 0) (n' : ℕ) :
    H1 (Set.Ioi 0) (fun S => bas l n S * bas l' n' S * S) (beta (l + l' + 2) (n + n')) := by
  have c : Continuous fun S => bas l n S * bas l' n' S * S := ((bas_cont h n).mul (bas_cont h' n')).mul continuous_id
  have z : ∀ S ∈ Set.Ioi (0 : ℝ) \ Set.Ioc 0 1, bas l n S * bas l' n' S * S = 0 := fun S k => by
    --> S : ℝ;  k : S ∈ Set.Ioi 0 \ Set.Ioc 0 1  ⊢ bas l n S * bas l' n' S * S = 0
    simp [bas_out l n0 (not_le.1 fun o => k.2 ⟨k.1, o⟩).le]
  refine ⟨c.integrableOn_Ioc.of_forall_sdiff_eq_zero measurableSet_Ioi z, ?_⟩
  --> ⊢ ∫ (x : ℝ) in Set.Ioi 0, (fun S => bas l n S * bas l' n' S * S) x = beta (l + l' + 2) (n + n')
  rw [setIntegral_eq_of_subset_of_forall_sdiff_eq_zero measurableSet_Ioi Set.Ioc_subset_Ioi_self z]
  --> ⊢ ∫ (x : ℝ) in Set.Ioc 0 1, bas l n x * bas l' n' x * x ∂volume = beta (l + l' + 2) (n + n')
  have := Complex.betaIntegral_eval_nat_add_one_right (u := (l + l' + 2 : ℝ)) (by simp; linarith) (n + n')
  --> this : (↑(l + l' + 2)).betaIntegral (↑(n + n') + 1) = ↑(n + n').factorial / ∏ j ∈ range (n + n' + 1), (↑(l + l' + 2) + ↑j)
  apply Complex.ofReal_injective
  --> ⊢ ↑(∫ (x : ℝ) in Set.Ioc 0 1, bas l n x * bas l' n' x * x ∂volume) = ↑(beta (l + l' + 2) (n + n'))
  refine Eq.trans ?_ (this.trans (by simp [beta]))
  --> ⊢ … = (↑(l + l' + 2)).betaIntegral (↑(n + n') + 1)
  rw [Complex.betaIntegral, intervalIntegral.integral_of_le zero_le_one, ← integral_complex_ofReal]
  --> ⊢ ∫ (x : ℝ) in Set.Ioc 0 1, ↑(bas l n x * bas l' n' x * x) ∂volume = ∫ (x : ℝ) in Set.Ioc 0 1, ↑x ^ (↑(l + l' + 2) - 1) * (1 - ↑x) ^ (↑(n + n') + 1 - 1) ∂volume
  refine setIntegral_congr_fun measurableSet_Ioc fun S k => ?_
  --> S : ℝ;  k : S ∈ Set.Ioc 0 1
  --> ⊢ ↑(bas l n S * bas l' n' S * S) = ↑S ^ (↑(l + l' + 2) - 1) * (1 - ↑S) ^ (↑(n + n') + 1 - 1)
  rw [add_sub_cancel_right, Complex.cpow_natCast, show ((l + l' + 2 : ℝ) : ℂ) - 1 = (l + l' + 1 : ℝ) by push_cast; /-> ⊢ ↑l + ↑l' + 2 - 1 = ↑l + ↑l' + 1 -/ ring,
    ← Complex.ofReal_cpow k.1.le, Real.rpow_add k.1, Real.rpow_add k.1]
  --> ⊢ ↑(bas l n S * bas l' n' S * S) = ↑(S ^ l * S ^ l' * S ^ 1) * (1 - ↑S) ^ (n + n')
  simp [bas, k.2]; /-> ⊢ ↑(S ^ l) * (1 - ↑S) ^ n * (↑(S ^ l') * (1 - ↑S) ^ n') * ↑S = ↑(S ^ l) * ↑(S ^ l') * ↑S * (1 - ↑S) ^ (n + n') -/ ring

lemma H1.sum {s : Set ℝ} {n : ℕ} {F : ℕ → ℝ → ℝ} {I : ℕ → ℝ} (c : ℕ → ℝ) (h : ∀ i < n, H1 s (F i) (I i)) :
    H1 s (fun x => ∑ i ∈ range n, c i * F i x) (∑ i ∈ range n, c i * I i) := by
  have (i) (hi : i ∈ range n) := (h i (mem_range.1 hi)).1.const_mul (c i)
  --> this : ∀ i ∈ range n, Integrable (fun x => c i * F i x) (volume.restrict s)
  refine ⟨integrable_finsetSum _ this, (integral_finsetSum _ this).trans (sum_congr rfl fun i hi => ?_)⟩
  --> i : ℕ;  hi : i ∈ range n  ⊢ ∫ (a : ℝ) in s, c i * F i a = c i * I i
  rw [integral_const_mul, (h i (mem_range.1 hi)).2]
/-- The radial inner product. -/
def IP (f g : ℝ → ℝ) (I : ℝ) : Prop := H1 (Set.Ioi 0) (fun S => f S * g S * S) I
lemma IP.symm {f g I} (h : IP f g I) : IP g f I := by simpa only [IP, mul_comm (f _)] using h
lemma IP.left {n : ℕ} {F : ℕ → ℝ → ℝ} {g} {I : ℕ → ℝ} (c : ℕ → ℝ) (h : ∀ i < n, IP (F i) g (I i)) :
    IP (fun x => ∑ i ∈ range n, c i * F i x) g (∑ i ∈ range n, c i * I i) := by
  simpa only [IP, sum_mul, mul_assoc] using H1.sum c h
lemma IP.right {n : ℕ} {F : ℕ → ℝ → ℝ} {g} {I : ℕ → ℝ} (c : ℕ → ℝ) (h : ∀ i < n, IP g (F i) (I i)) :
    IP g (fun x => ∑ i ∈ range n, c i * F i x) (∑ i ∈ range n, c i * I i) := (IP.left c fun i hi => (h i hi).symm).symm

/-- The operators `1, θ, θ², S, -E S²` on `bas l (N + 2)`, in terms of `bas l (N + j)`. Here `n = N + 2`. -/
def co (E n l : ℝ) (o j : ℕ) : ℝ :=
  if o = 0 then (if j = 2 then 1 else 0)
  else if o = 1 then (if j = 2 then l + n else if j = 1 then -n else 0)
  else if o = 2 then (if j = 2 then (l + n) * (l + n) else if j = 1 then n * (1 - 2 * (l + n)) else if j = 0 then n * (n - 1) else 0)
  else if o = 3 then (if j = 2 then 1 else if j = 3 then -1 else 0)
  else (if j = 2 then -E else if j = 3 then 2 * E else if j = 4 then -E else 0)

structure Rad where
  (N nl : ℕ)
  E : ℝ
  l : ℕ → ℝ
  F : ℕ → ℕ → ℝ
  N0 : N ≠ 0
  l0 : ∀ i, 0 ≤ l i

namespace Rad
variable (R : Rad)
def b (o i : ℕ) (S : ℝ) : ℝ := ∑ j ∈ range 5, co R.E (R.N + 2) (R.l i) o j * bas (R.l i) (R.N + j) S
def f (o r : ℕ) (S : ℝ) : ℝ := ∑ i ∈ range R.nl, R.F r i * R.b o i S
def g (o o' i i' : ℕ) : ℝ := ∑ j ∈ range 5, co R.E (R.N + 2) (R.l i) o j *
  ∑ j' ∈ range 5, co R.E (R.N + 2) (R.l i') o' j' * beta (R.l i + R.l i' + 2) (R.N + j + (R.N + j'))
def G (o r o' r' : ℕ) : ℝ := ∑ i' ∈ range R.nl, R.F r' i' * ∑ i ∈ range R.nl, R.F r i * R.g o o' i i'
lemma ip (o r o' r') : IP (R.f o r) (R.f o' r') (R.G o r o' r') :=
  IP.right _ fun i' _ => IP.left _ fun i _ => IP.left _ fun j _ => IP.right _ fun j' _ =>
    bas_int (R.l0 i) (R.l0 i') (by have := R.N0; omega) _
lemma cont (o r) : Continuous (R.f o r) :=
  continuous_finsetSum _ fun i _ => continuous_const.mul (continuous_finsetSum _ fun _ _ => continuous_const.mul (bas_cont (R.l0 i) _))
lemma b0 (i) : R.b 0 i = bas (R.l i) (R.N + 2) := by ext; /-> x✝ : ℝ  ⊢ R.b 0 i x✝ = bas (R.l i) (R.N + 2) x✝ -/ simp [b, co]
lemma deriv {o : ℕ} (h : o < 2) (r) {S : ℝ} (k : 0 < S) : HasDerivAt (R.f o r) (R.f (o + 1) r S / S) S := by
  rw [f, sum_div]
  --> ⊢ HasDerivAt (R.f o r) (∑ i ∈ range R.nl, R.F r i * R.b (o + 1) i S / S) S
  refine HasDerivAt.fun_sum fun i _ => ?_
  --> i : ℕ;  x✝ : i ∈ range R.nl
  --> ⊢ HasDerivAt (fun y => R.F r i * R.b o i y) (R.F r i * R.b (o + 1) i S / S) S
  rw [mul_div_assoc]; apply HasDerivAt.const_mul
  --> ⊢ HasDerivAt (R.b o i) (R.b (o + 1) i S / S) S
  have d1 := bas_deriv (R.l i) R.N0 k; have d2 := bas_deriv (R.l i) R.N.succ_ne_zero k
  --> d1 : HasDerivAt (bas (R.l i) (R.N + 1)) (((R.l i + (↑R.N + 1)) * bas (R.l i) (R.N + 1) S - (↑R.N + 1) * bas (R.l i) R.N S) / S) S
  --> d2 : HasDerivAt (bas (R.l i) (R.N.succ + 1)) (((R.l i + (↑R.N.succ + 1)) * bas (R.l i) (R.N.succ + 1) S - (↑R.N.succ + 1) * bas (R.l i) R.N.succ S) / S) S
  interval_cases o
  --> h : 0 < 2  ⊢ HasDerivAt (R.b 0 i) (R.b (0 + 1) i S / S) S
  · rw [b0]; /-> ⊢ HasDerivAt (bas (R.l i) (R.N + 2)) (R.b (0 + 1) i S / S) S -/ exact d2.congr_deriv (by simp [b, co, sum_range_succ]; /-> ⊢ ((R.l i + (↑R.N + 1 + 1)) * bas (R.l i) (R.N + 1 + 1) S - (↑R.N + 1 + 1) * bas (R.l i) (R.N + 1) S) / S = ((-2 + -↑R.N) * bas (R.l i) (R.N + 1) S + (R.l i + (↑R.N + 2)) * bas (R.l i) (R.N + 2) S) / S -/ ring)
  --> h : 1 < 2  ⊢ HasDerivAt (R.b 1 i) (R.b (1 + 1) i S / S) S
  · have : R.b 1 i = fun S => (R.l i + (R.N + 2)) * bas (R.l i) (R.N + 2) S - (R.N + 2) * bas (R.l i) (R.N + 1) S := by
      ext; simp [b, co, sum_range_succ]; /-> ⊢ (-2 + -↑R.N) * bas (R.l i) (R.N + 1) x✝ + (R.l i + (↑R.N + 2)) * bas (R.l i) (R.N + 2) x✝ = (R.l i + (↑R.N + 2)) * bas (R.l i) (R.N + 2) x✝ - (↑R.N + 2) * bas (R.l i) (R.N + 1) x✝ -/ ring
    rw [this]; /-> ⊢ HasDerivAt (fun S => (R.l i + (↑R.N + 2)) * bas (R.l i) (R.N + 2) S - (↑R.N + 2) * bas (R.l i) (R.N + 1) S) (R.b (1 + 1) i S / S) S -/ exact ((d2.const_mul _).fun_sub (d1.const_mul _)).congr_deriv (by simp [b, co, sum_range_succ]; ring)
lemma f3 (r S) : R.f 3 r S = S * R.f 0 r S := by
  rw [f, f, mul_sum]; refine sum_congr rfl fun i _ => ?_
  --> i : ℕ;  x✝ : i ∈ range R.nl  ⊢ R.F r i * R.b 3 i S = S * (R.F r i * R.b 0 i S)
  simp [b, co, sum_range_succ, bas_succ (R.l i) (n := R.N + 2)]; /-> ⊢ R.F r i * (bas (R.l i) (R.N + 2) S + -((1 - S) * bas (R.l i) (R.N + 2) S)) = S * (R.F r i * bas (R.l i) (R.N + 2) S) -/ ring
lemma f4 (r S) : R.f 4 r S = -R.E * S ^ 2 * R.f 0 r S := by
  rw [f, f, mul_sum]; refine sum_congr rfl fun i _ => ?_
  --> i : ℕ;  x✝ : i ∈ range R.nl  ⊢ R.F r i * R.b 4 i S = -R.E * S ^ 2 * (R.F r i * R.b 0 i S)
  simp [b, co, sum_range_succ, bas_succ (R.l i) (n := R.N + 2), bas_succ (R.l i) (n := R.N + 3)]; /-> ⊢ R.F r i * (-(R.E * bas (R.l i) (R.N + 2) S) + 2 * R.E * ((1 - S) * bas (R.l i) (R.N + 2) S) + -(R.E * ((1 - S) * ((1 - S) * bas (R.l i) (R.N + 2) S)))) = -(R.E * S ^ 2 * (R.F r i * bas (R.l i) (R.N + 2) S)) -/ ring
lemma out (r) {S : ℝ} (k : 1 ≤ S) : R.f 0 r S = 0 := by simp [f, b0, bas_out, k]
lemma factor (r) : ∃ g, Continuous g ∧ ∀ S, R.f 0 r S = (1 - S) ^ 2 * g S :=
  ⟨fun S => ∑ i ∈ range R.nl, R.F r i * bas (R.l i) R.N S, continuous_finsetSum _ fun i _ => continuous_const.mul (bas_cont (R.l0 i) _), fun S => by
    --> ⊢ R.f 0 r S = (1 - S) ^ 2 * (fun S => ∑ i ∈ range R.nl, R.F r i * bas (R.l i) R.N S) S
    rw [f, mul_sum]; refine sum_congr rfl fun i _ => ?_
    --> i : ℕ;  x✝ : i ∈ range R.nl  ⊢ R.F r i * R.b 0 i S = (1 - S) ^ 2 * (R.F r i * bas (R.l i) R.N S)
    rw [b0, bas_succ _ R.N.succ_ne_zero, bas_succ _ R.N0]; /-> ⊢ R.F r i * ((1 - S) * ((1 - S) * bas (R.l i) R.N S)) = (1 - S) ^ 2 * (R.F r i * bas (R.l i) R.N S) -/ ring⟩
lemma smooth (r) {S : ℝ} (a : 0 < S) (k : S < 1) : ContDiffAt ℝ (⊤ : ℕ∞) (R.f 0 r) S := by
  refine ContDiffAt.sum fun i _ => contDiffAt_const.mul ?_
  --> i : ℕ;  x✝ : i ∈ range R.nl  ⊢ ContDiffAt ℝ (↑⊤) (R.b 0 i) S
  rw [b0]
  --> ⊢ ContDiffAt ℝ (↑⊤) (bas (R.l i) (R.N + 2)) S
  refine (Real.contDiffAt_rpow_const_of_ne a.ne').mul (ContDiffAt.pow ?_ _)
  --> ⊢ ContDiffAt ℝ (↑⊤) (fun x => max (1 - x) 0) S
  exact ContDiffAt.congr_of_eventuallyEq (f := fun S => 1 - S) (by fun_prop) ((gt_mem_nhds k).mono fun y hy => by simp [hy.le])
end Rad

end TB
end

/-! ## The supersolution, as a polynomial in `L / (L + x)`, `L / (L + y)` and `L / (L + z)` -/
noncomputable section
namespace TB
open Finset

def tr (n : ℕ → ℕ) (c : ℕ → ℕ → ℕ → ℝ) (e f g : ℕ → ℝ) : ℝ :=
  ∑ k ∈ range (n 2), g k * ∑ j ∈ range (n 1), f j * ∑ i ∈ range (n 0), e i * c i j k

lemma pull (N n : ℕ) (u : ℕ → ℝ) (M : ℕ → ℕ → ℝ) (c : ℕ → ℝ) :
    ∑ I ∈ range N, u I * ∑ i ∈ range n, M I i * c i = ∑ i ∈ range n, (∑ I ∈ range N, u I * M I i) * c i := by
  simp only [mul_sum, sum_mul, mul_assoc]; exact sum_comm
lemma pass (N n : ℕ) (u v : ℕ → ℝ) (c : ℕ → ℕ → ℝ) :
    ∑ I ∈ range N, u I * ∑ i ∈ range n, v i * c I i = ∑ i ∈ range n, v i * ∑ I ∈ range N, u I * c I i := by
  simp only [mul_sum, mul_left_comm (u _)]; exact sum_comm
lemma tr_tr (N n c) (A B C : ℕ → ℕ → ℝ) (e f g) : tr N (fun I J K => tr n c (A I) (B J) (C K)) e f g =
    tr n c (fun i => ∑ I ∈ range (N 0), e I * A I i) (fun i => ∑ I ∈ range (N 1), f I * B I i) (fun i => ∑ I ∈ range (N 2), g I * C I i) := by
  simp only [tr, pass (N 0) (n 2) e (C _), pass (N 0) (n 1) e (B _), pull (N 0) (n 0) e A, pass (N 1) (n 2) f (C _), pull (N 1) (n 1) f B, pull (N 2) (n 2) g C]
lemma tr_congr {n c} {e f g e' f' g' : ℕ → ℝ} (a : ∀ i < n 0, e i = e' i) (b : ∀ i < n 1, f i = f' i) (d : ∀ i < n 2, g i = g' i) :
    tr n c e f g = tr n c e' f' g' :=
  sum_congr rfl fun k h => congrArg₂ _ (d k (mem_range.1 h)) <| sum_congr rfl fun j h => congrArg₂ _ (b j (mem_range.1 h)) <|
    sum_congr rfl fun i h => by rw [a i (mem_range.1 h)]
section
variable (n : ℕ → ℕ) (c c' : ℕ → ℕ → ℕ → ℝ) (e f g : ℕ → ℝ)
lemma tr_add : tr n (fun i j k => c i j k + c' i j k) e f g = tr n c e f g + tr n c' e f g := by simp only [tr, mul_add, sum_add_distrib]
lemma tr_sub : tr n (fun i j k => c i j k - c' i j k) e f g = tr n c e f g - tr n c' e f g := by simp only [tr, mul_sub, sum_sub_distrib]
lemma tr_mul (w : ℝ) : tr n (fun i j k => w * c i j k) e f g = w * tr n c e f g := by
  simp only [tr, mul_sum]; /-> ⊢ ∑ x ∈ range (n 2), ∑ x_1 ∈ range (n 1), ∑ i ∈ range (n 0), g x * (f x_1 * (e i * (w * c i x_1 x))) = ∑ x ∈ range (n 2), ∑ x_1 ∈ range (n 1), ∑ i ∈ range (n 0), w * (g x * (f x_1 * (e i * c i x_1 x))) -/ exact sum_congr rfl fun _ _ => sum_congr rfl fun _ _ => sum_congr rfl fun _ _ => by ring
lemma tr_scale (u v w : ℝ) : tr n c (fun i => u * e i) (fun i => v * f i) (fun i => w * g i) = u * v * w * tr n c e f g := by
  simp only [tr, mul_sum]; /-> ⊢ ∑ x ∈ range (n 2), ∑ x_1 ∈ range (n 1), ∑ i ∈ range (n 0), w * g x * (v * f x_1 * (u * e i * c i x_1 x)) = ∑ x ∈ range (n 2), ∑ x_1 ∈ range (n 1), ∑ i ∈ range (n 0), u * v * w * (g x * (f x_1 * (e i * c i x_1 x))) -/ exact sum_congr rfl fun _ _ => sum_congr rfl fun _ _ => sum_congr rfl fun _ _ => by ring
lemma tr_one (u v w : ℕ → ℝ) : tr n (fun i j k => u i * v j * w k) e f g =
    (∑ i ∈ range (n 0), e i * u i) * (∑ i ∈ range (n 1), f i * v i) * ∑ i ∈ range (n 2), g i * w i := by
  rw [tr, mul_sum]; refine sum_congr rfl fun _ _ => ?_
  --> x✝¹ : ℕ;  x✝ : x✝¹ ∈ range (n 2)
  --> ⊢ g x✝¹ * ∑ j ∈ range (n 1), f j * ∑ i ∈ range (n 0), e i * (u i * v j * w x✝¹) = … * (g x✝¹ * w x✝¹)
  rw [mul_sum, mul_sum, sum_mul]; refine sum_congr rfl fun _ _ => ?_
  --> x✝² : x✝³ ∈ range (n 2);  x✝ : x✝¹ ∈ range (n 1)
  --> ⊢ g x✝³ * (f x✝¹ * ∑ i ∈ range (n 0), e i * (u i * v x✝¹ * w x✝³)) = (∑ i ∈ range (n 0), e i * u i) * (f x✝¹ * v x✝¹) * (g x✝³ * w x✝³)
  simp only [mul_sum, sum_mul]; /-> ⊢ ∑ i ∈ range (n 0), g x✝³ * (f x✝¹ * (e i * (u i * v x✝¹ * w x✝³))) = ∑ i ∈ range (n 0), e i * u i * (f x✝¹ * v x✝¹) * (g x✝³ * w x✝³) -/ exact sum_congr rfl fun _ _ => by ring
end

def sh (s m : ℕ) (c : ℕ → ℝ) (I : ℕ) : ℝ := if s ≤ I ∧ I - s < m then c (I - s) else 0
lemma sh_sum {s m N : ℕ} (h : s + m ≤ N) (c : ℕ → ℝ) (A : ℝ) : ∑ I ∈ range N, A ^ I * sh s m c I = A ^ s * ∑ i ∈ range m, A ^ i * c i := by
  rw [sum_supp h fun j a _ => by rw [sh, if_neg (by omega), mul_zero], sum_range_add,
    sum_eq_zero fun j a => by rw [mem_range] at a; rw [sh, if_neg (by omega), mul_zero], zero_add, mul_sum]
  --> ⊢ ∑ x ∈ range m, A ^ (s + x) * sh s m c (s + x) = ∑ i ∈ range m, A ^ s * (A ^ i * c i)
  exact sum_congr rfl fun j a => by simp [sh, mem_range.1 a, pow_add, mul_assoc]
def conv (n m : ℕ) (F : ℕ → ℕ → ℝ) (I : ℕ) : ℝ := ∑ i ∈ range n, sh i m (F i) I
lemma conv_sum {n m N : ℕ} (h : n + m ≤ N) (u v : ℕ → ℝ) (A : ℝ) :
    ∑ I ∈ range N, A ^ I * conv n m (fun i j => u i * v j) I = (∑ i ∈ range n, A ^ i * u i) * ∑ i ∈ range m, A ^ i * v i := by
  conv_lhs => simp only [conv, mul_sum]
  --> ⊢ ∑ x ∈ range N, ∑ i ∈ range n, A ^ x * sh i m (fun j => u i * v j) x = …
  rw [sum_comm, sum_mul]; refine sum_congr rfl fun i a => ?_
  --> i : ℕ;  a : i ∈ range n
  --> ⊢ ∑ x ∈ range N, A ^ x * sh i m (fun j => u i * v j) x = A ^ i * u i * ∑ i ∈ range m, A ^ i * v i
  rw [mem_range] at a; rw [sh_sum (by omega), mul_sum, mul_sum]; /-> a : i < n  ⊢ ∑ i_1 ∈ range m, A ^ i * (A ^ i_1 * (u i * v i_1)) = ∑ i_1 ∈ range m, A ^ i * u i * (A ^ i_1 * v i_1) -/ exact sum_congr rfl fun _ _ => by ring
lemma conv_pass (N n m K : ℕ) (u : ℕ → ℝ) (F : ℕ → ℕ → ℕ → ℝ) :
    ∑ I ∈ range N, u I * conv n m (F I) K = conv n m (fun k l => ∑ I ∈ range N, u I * F I k l) K := by
  simp only [conv, mul_sum]; rw [sum_comm]; refine sum_congr rfl fun i _ => ?_
  --> i : ℕ;  x✝ : i ∈ range n
  --> ⊢ ∑ x ∈ range N, u x * sh i m (F x i) K = sh i m (fun l => ∑ I ∈ range N, u I * F I i l) K
  unfold sh; /-> ⊢ (∑ x ∈ range N, u x * if i ≤ K ∧ K - i < m then F x i (K - i) else 0) = if i ≤ K ∧ K - i < m then … (K - i) else 0 -/ split_ifs <;> simp
def mul3 (n m : ℕ → ℕ) (c d : ℕ → ℕ → ℕ → ℝ) (I J K : ℕ) : ℝ :=
  conv (n 2) (m 2) (fun k k' => conv (n 1) (m 1) (fun j j' => conv (n 0) (m 0) (fun i i' => c i j k * d i' j' k') I) J) K
lemma tr_mul3 {n m N : ℕ → ℕ} (h : ∀ d, n d + m d ≤ N d) (c d) (A B C : ℝ) :
    tr N (mul3 n m c d) (A ^ ·) (B ^ ·) (C ^ ·) = tr n c (A ^ ·) (B ^ ·) (C ^ ·) * tr m d (A ^ ·) (B ^ ·) (C ^ ·) := by
  simp only [tr, mul3, conv_pass, conv_sum (h _)]

/-- The Bernstein coefficients of `A ^ i` between `u` and `v`, apart from positive factors. -/
def bern (N : ℕ) (u v : ℝ) (m i : ℕ) : ℝ :=
  conv (i + 1) (N - i) (fun l l' => (v ^ l * u ^ (i - l) * i.choose l) * (N - 1 - i).choose l') m
lemma bernstein (N : ℕ) {M : ℕ} {cut : ℕ → ℝ} (h0 : cut 0 = 0) (h1 : cut M = 1) {A : ℝ} (A0 : 0 < A) (A1 : A < 1) :
    ∃ c < M, ∃ b : ℕ → ℝ, (∀ m, 0 ≤ b m) ∧ ∀ i < N, A ^ i = ∑ m ∈ range N, b m * bern N (cut c) (cut (c + 1)) m i := by
  have ex (M : ℕ) : A < cut M → ∃ c < M, cut c ≤ A ∧ A < cut (c + 1) := by
    induction M with
    --> h1 : cut M = 1  ⊢ A < cut 0 → ∃ c < 0, cut c ≤ A ∧ A < cut (c + 1)
    | zero => intro h; /-> h : A < cut 0 -/ linarith
    --> ih : A < cut M → ∃ c < M, cut c ≤ A ∧ A < cut (c + 1)
    --> ⊢ A < cut (M + 1) → ∃ c < M + 1, cut c ≤ A ∧ A < cut (c + 1)
    | succ M ih => exact fun h => (le_or_gt (cut M) A).elim (fun k => ⟨M, by omega, k, h⟩) fun k => (ih k).imp fun c o => ⟨by omega, o.2⟩
  obtain ⟨c, hc, hu, hv⟩ := ex M (by linarith)
  --> c : ℕ;  hc : c < M;  hu : cut c ≤ A;  hv : A < cut (c + 1)
  refine ⟨c, hc, ?_⟩
  --> ⊢ ∃ b, (∀ (m : ℕ), 0 ≤ b m) ∧ ∀ i < N, A ^ i = ∑ m ∈ range N, b m * bern N (cut c) (cut (c + 1)) m i
  generalize cut c = u, cut (c + 1) = v at hu hv ⊢
  --> u v : ℝ;  hu : u ≤ A;  hv : A < v
  --> ⊢ ∃ b, (∀ (m : ℕ), 0 ≤ b m) ∧ ∀ i < N, A ^ i = ∑ m ∈ range N, b m * bern N u v m i
  obtain ⟨t, t0, e⟩ : ∃ t, 0 ≤ t ∧ t * v + u = A * (t + 1) :=
    ⟨(A - u) / (v - A), div_nonneg (by linarith) (by linarith), by have := sub_pos.2 hv; field_simp; /-> this : 0 < v - A  ⊢ (A - u) * v + u * (v - A) = A * (A - u + (v - A)) -/ ring⟩
  refine ⟨fun m => t ^ m / (t + 1) ^ (N - 1), fun _ => by positivity, fun i hi => ?_⟩
  --> i : ℕ;  hi : i < N  ⊢ A ^ i = ∑ m ∈ range N, (fun m => t ^ m / (t + 1) ^ (N - 1)) m * bern N u v m i
  simp only [div_mul_eq_mul_div, ← sum_div]
  --> ⊢ A ^ i = (∑ i_1 ∈ range N, t ^ i_1 * bern N u v i_1 i) / (t + 1) ^ (N - 1)
  rw [← sum_supp (Nat.le_succ N) fun j a _ => by
    --> j : ℕ;  a : N ≤ j;  x✝ : j < N.succ  ⊢ t ^ j * bern N u v j i = 0
    rw [bern, conv, sum_eq_zero fun l h => by rw [mem_range] at h; exact if_neg (by omega), mul_zero]]
  --> ⊢ A ^ i = (∑ j ∈ range N.succ, t ^ j * bern N u v j i) / (t + 1) ^ (N - 1)
  unfold bern
  --> ⊢ A ^ i = (∑ j ∈ range N.succ, t ^ j * conv (i + 1) (N - i) (fun l l' => v ^ l * u ^ (i - l) * ↑(i.choose l) * ↑((N - 1 - i).choose l')) j) / (t + 1) ^ (N - 1)
  rw [conv_sum (by omega), eq_div_iff (by positivity)]
  --> ⊢ A ^ i * (t + 1) ^ (N - 1) = (∑ i_1 ∈ range (i + 1), t ^ i_1 * (v ^ i_1 * u ^ (i - i_1) * ↑(i.choose i_1))) * ∑ i_1 ∈ range (N - i), t ^ i_1 * ↑((N - 1 - i).choose i_1)
  have a := add_pow (t * v) u i; have b := add_pow t 1 (N - 1 - i)
  --> a : (t * v + u) ^ i = ∑ m ∈ range (i + 1), (t * v) ^ m * u ^ (i - m) * ↑(i.choose m)
  --> b : (t + 1) ^ (N - 1 - i) = ∑ m ∈ range (N - 1 - i + 1), t ^ m * 1 ^ (N - 1 - i - m) * ↑((N - 1 - i).choose m)
  rw [show N - 1 - i + 1 = N - i by omega] at b
  --> b : (t + 1) ^ (N - 1 - i) = ∑ m ∈ range (N - i), t ^ m * 1 ^ (N - 1 - i - m) * ↑((N - 1 - i).choose m)
  simp only [mul_pow, one_pow, mul_one, mul_assoc] at a b ⊢
  --> a : (t * v + u) ^ i = ∑ x ∈ range (i + 1), t ^ x * (v ^ x * (u ^ (i - x) * ↑(i.choose x)))
  --> b : (t + 1) ^ (N - 1 - i) = ∑ x ∈ range (N - i), t ^ x * ↑((N - 1 - i).choose x)
  --> ⊢ A ^ i * (t + 1) ^ (N - 1) = (∑ x ∈ range (i + 1), t ^ x * (v ^ x * (u ^ (i - x) * ↑(i.choose x)))) * …
  rw [← a, ← b, e, mul_pow, mul_assoc, ← pow_add]; congr 2; /-> ⊢ N - 1 = i + (N - 1 - i) -/ omega

def AA (L x : ℝ) : ℝ := L / (L + x)
def rise (L : ℝ) (d i : ℕ) : ℝ := ∏ u ∈ range d, (-((i + u : ℕ) : ℝ) / L)
/-- The derivatives of `AA L x ^ i`. -/
def gg (L : ℝ) (d : ℕ) (x : ℝ) (i : ℕ) : ℝ := rise L d i * AA L x ^ (i + d)
def xc (L : ℝ) (a u : ℕ) : ℝ :=
  if a = 0 then (if u = 2 then 1 else 0) else if a = 1 then (if u = 0 then 0 else if u = 1 then L else -L) else (if u = 1 then -2 * L * L else L * L)
def MM (L : ℝ) (a d I i : ℕ) : ℝ := sh (i + d) 3 (fun u => rise L d i * xc L a u) I

section
variable {L x : ℝ} (L0 : 0 < L) (x0 : 0 < x)
include L0 x0
lemma AA_pos : 0 < AA L x := by unfold AA; /-> ⊢ 0 < L / (L + x) -/ positivity
lemma AA_lt : AA L x < 1 := (div_lt_one (by positivity)).2 (by linarith)
lemma AA_pow (n : ℕ) : HasDerivAt (fun x => AA L x ^ n) (-n / L * AA L x ^ (n + 1)) x := by
  have d : HasDerivAt (AA L) (-AA L x ^ 2 / L) x :=
    ((hasDerivAt_const x L).fun_div ((hasDerivAt_id' x).const_add L) (by positivity)).congr_deriv (by unfold AA; field_simp; /-> ⊢ 0 * (L + x) - L = -L -/ ring)
  refine (d.fun_pow n).congr_deriv ?_
  --> ⊢ ↑n * AA L x ^ (n - 1) * (-AA L x ^ 2 / L) = -↑n / L * AA L x ^ (n + 1)
  cases n <;> simp; /-> ⊢ (↑n✝ + 1) * AA L x ^ n✝ * (-AA L x ^ 2 / L) = (-1 + -↑n✝) / L * AA L x ^ (n✝ + 1 + 1) -/ ring
lemma gg_deriv (d i : ℕ) : HasDerivAt (gg L d · i) (gg L (d + 1) x i) x :=
  ((AA_pow L0 x0 _).const_mul _).congr_deriv (by simp only [gg, rise, prod_range_succ]; /-> ⊢ (∏ u ∈ range d, -↑(i + u) / L) * (-↑(i + d) / L * AA L x ^ (i + d + 1)) = (∏ u ∈ range d, -↑(i + u) / L) * (-↑(i + d) / L) * AA L x ^ (i + (d + 1)) -/ ring)
lemma MM_sum {a d n i : ℕ} (ha : a ≤ 2) (hd : d ≤ 2) (hi : i < n) :
    ∑ I ∈ range (n + 4), AA L x ^ I * MM L a d I i = AA L x ^ 2 * x ^ a * gg L d x i := by
  unfold MM; rw [sh_sum (by omega), gg]; generalize AA L x ^ (i + d) = t
  --> t : ℝ
  --> ⊢ t * ∑ i_1 ∈ range 3, AA L x ^ i_1 * (rise L d i * xc L a i_1) = AA L x ^ 2 * x ^ a * (rise L d i * t)
  interval_cases a <;> simp [xc, sum_range_succ, AA] <;> field_simp <;> ring
end

lemma bd_AA {L : ℝ} (L0 : 0 < L) {f : P → ℝ} (b : Bd f) (h : ∀ q ∈ O, 0 < f q) : Bd fun q => AA L (f q) :=
  (Bd.const 1).mono (by have := b.1; unfold AA; fun_prop) fun q hq => by rw [abs_of_pos (AA_pos L0 (h q hq))]; /-> ⊢ AA L (f q) ≤ 1 -/ exact (AA_lt L0 (h q hq)).le

lemma wt_poly {L c0 c1 : ℝ} (L0 : 0 < L) (p0 : 0 < c0) (p1 : c0 < c1) {n : ℕ} {r t : ℕ → ℝ}
    (hr : ∀ A, 0 < A → A < 1 → 0 ≤ ∑ i ∈ range n, A ^ i * r i) (ht : ∀ A, 0 < A → A < 1 → 0 ≤ ∑ i ∈ range n, A ^ i * t i)
    (e : ∀ I < n + 2, c0 * I * sh 0 n t I = L * L * (c0 * sh 1 n r I - c1 * sh 2 n r I)) :
    Wt (fun x => AA L x ^ 3 * ∑ i ∈ range n, AA L x ^ i * r i) (fun x => ∑ i ∈ range n, AA L x ^ i * t i) (L * (c1 - c0) / c0) := by
  have m : Measurable fun x => AA L x ^ 3 * ∑ i ∈ range n, AA L x ^ i * r i := by unfold AA; /-> ⊢ Measurable fun x => (L / (L + x)) ^ 3 * ∑ i ∈ range n, (L / (L + x)) ^ i * r i -/ fun_prop
  obtain ⟨C, hC⟩ := (isCompact_Icc (a := (0 : ℝ)) (b := 1)).exists_bound_of_continuousOn (f := fun A => A * ∑ i ∈ range n, A ^ i * r i) (by fun_prop)
  --> C : ℝ;  hC : ∀ x ∈ Set.Icc 0 1, ‖x * ∑ i ∈ range n, x ^ i * r i‖ ≤ C
  have b (x) (x0 : 0 < x) : |AA L x ^ 3 * ∑ i ∈ range n, AA L x ^ i * r i| ≤ AA L x ^ 2 * |C| := by
    rw [pow_succ, mul_assoc, abs_mul, abs_sq]
    --> ⊢ AA L x ^ 2 * |AA L x * ∑ i ∈ range n, AA L x ^ i * r i| ≤ AA L x ^ 2 * |C|
    exact mul_le_mul_of_nonneg_left ((hC _ ⟨(AA_pos L0 x0).le, (AA_lt L0 x0).le⟩).trans (le_abs_self _)) (sq_nonneg _)
  refine ⟨by have := sub_pos.2 p1; positivity, m, by unfold AA; /-> ⊢ Measurable fun x => ∑ i ∈ range n, (L / (L + x)) ^ i * t i -/ fun_prop,
    fun x x0 => mul_nonneg (pow_pos (AA_pos L0 x0) 3).le (hr _ (AA_pos L0 x0) (AA_lt L0 x0)), fun x x0 => ht _ (AA_pos L0 x0) (AA_lt L0 x0),
    ⟨|C|, fun x x0 => (b x x0).trans (mul_le_of_le_one_left (abs_nonneg _) (pow_le_one₀ (AA_pos L0 x0).le (AA_lt L0 x0).le))⟩,
    Integrable.mono' (Integrable.mul_const ?_ _) m.aestronglyMeasurable (ae_ν b), fun x x0 => ?_⟩
  --> ⊢ Integrable (fun x => AA L x ^ 2) (volume.restrict (Set.Ioi 0))
  · refine IntegrableOn.congr_fun ((integrableOn_add_rpow_Ioi_of_lt (a := -2) (m := L) (c := 0) (by norm_num) (by linarith)).const_mul (L ^ 2))
      (fun x (x0 : 0 < x) => ?_) measurableSet_Ioi
    --> x : ℝ;  x0 : 0 < x  ⊢ L ^ 2 * (x + L) ^ (-2) = AA L x ^ 2
    rw [Real.rpow_neg (by positivity), AA, Real.rpow_two, add_comm]; /-> ⊢ L ^ 2 * ((L + x) ^ 2)⁻¹ = (L / (L + x)) ^ 2 -/ field_simp
  --> x : ℝ;  x0 : 0 < x
  --> ⊢ HasDerivAt … ((L * (c1 - c0) / c0 - x) * (AA L x ^ 3 * ∑ i ∈ range n, AA L x ^ i * r i)) x
  · refine (HasDerivAt.fun_sum fun i _ => (AA_pow L0 x0 i).mul_const (t i)).congr_deriv ?_
    --> ⊢ ∑ i ∈ range n, -↑i / L * AA L x ^ (i + 1) * t i = (L * (c1 - c0) / c0 - x) * …
    have A0 := AA_pos L0 x0
    --> A0 : 0 < AA L x
    have hx : x = L / AA L x - L := by unfold AA; field_simp; /-> ⊢ x = L + x - L -/ ring
    generalize AA L x = A at A0 hx ⊢
    --> A : ℝ;  A0 : 0 < A;  hx : x = L / A - L
    --> ⊢ ∑ i ∈ range n, -↑i / L * A ^ (i + 1) * t i = (L * (c1 - c0) / c0 - x) * (A ^ 3 * ∑ i ∈ range n, A ^ i * r i)
    have k : ∑ I ∈ range (n + 2), A ^ I * sh 0 n (fun i => -i / L * A * t i) I =
        -L * A * ∑ I ∈ range (n + 2), A ^ I * sh 1 n r I + L * A * c1 / c0 * ∑ I ∈ range (n + 2), A ^ I * sh 2 n r I := by
      rw [mul_sum, mul_sum, ← sum_add_distrib]; refine sum_congr rfl fun I h => ?_
      --> I : ℕ;  h : I ∈ range (n + 2)
      --> ⊢ … = -L * A * (A ^ I * sh 1 n r I) + L * A * c1 / c0 * (A ^ I * sh 2 n r I)
      have : sh 0 n (fun i => -i / L * A * t i) I = -A / L / c0 * (c0 * I * sh 0 n t I) := by
        unfold sh; split_ifs <;> simp; /-> h✝ : 0 ≤ I ∧ I - 0 < n  ⊢ -↑I / L * A * t I = -A / L / c0 * (c0 * ↑I * t I) -/ field_simp
      rw [this, e I (mem_range.1 h)]; field_simp; /-> ⊢ -(c0 * sh 1 n r I - c1 * sh 2 n r I) = -(c0 * sh 1 n r I) + c1 * sh 2 n r I -/ ring
    rw [sh_sum (by omega), sh_sum (by omega), sh_sum (by omega), pow_zero, one_mul] at k
    --> k : ∑ i ∈ range n, A ^ i * (-↑i / L * A * t i) = -L * A * (A ^ 1 * ∑ i ∈ range n, A ^ i * r i) + L * A * c1 / c0 * (A ^ 2 * ∑ i ∈ range n, A ^ i * r i)
    refine Eq.trans (sum_congr rfl fun _ _ => by ring) (k.trans ?_)
    --> ⊢ -L * A * (A ^ 1 * ∑ i ∈ range n, A ^ i * r i) + L * A * c1 / c0 * (A ^ 2 * ∑ i ∈ range n, A ^ i * r i) = …
    generalize ∑ i ∈ range n, A ^ i * r i = R
    --> R : ℝ
    --> ⊢ -L * A * (A ^ 1 * R) + L * A * c1 / c0 * (A ^ 2 * R) = (L * (c1 - c0) / c0 - x) * (A ^ 3 * R)
    rw [hx]; field_simp; /-> ⊢ R * (-c0 + A * c1) = R * (A * (c1 - c0) - c0 * (1 - A)) -/ ring

/-- In what follows, `U a b c d e f` stands for `x^a y^b z^c` times the derivative of `φ` of orders `d`, `e` and `f`. -/
abbrev Terms := ℕ → ℕ → ℕ → ℕ → ℕ → ℕ → ℝ
def turn (U : Terms) (p : ℕ) : Terms := fun a b c d e f => if p = 0 then U a b c d e f else if p = 1 then U b a c e d f else U b c a e f d
def metric (V : Terms) (d : ℕ) : ℝ := V 2 1 0 d 0 0 + V 2 0 1 d 0 0 + V 1 2 0 d 0 0 + V 1 0 2 d 0 0 + 2 * V 1 1 1 d 0 0
def drift (V : Terms) : ℝ := 2 * (V 1 1 0 1 0 0 + V 1 0 1 1 0 0 + V 0 1 1 1 0 0) + V 0 2 0 1 0 0 + V 0 0 2 1 0 0
  + V 0 0 2 0 1 0 + V 0 2 0 0 0 1 - V 0 2 0 0 1 0 - V 0 0 2 0 0 1
def lap (V : Terms) : ℝ := metric V 2 + drift V + V 0 2 1 0 2 0 + V 0 1 2 0 2 0 + V 0 2 1 0 0 2 + V 0 1 2 0 0 2 - 2 * (V 0 2 1 0 1 1 + V 0 1 2 0 1 1)
def coul (U : Terms) : ℝ := U 0 0 2 0 0 0 - U 2 0 0 0 0 0 - U 0 2 0 0 0 0 - U 1 1 0 0 0 0 - U 1 0 1 0 0 0 - U 0 1 1 0 0 0
def volu (U : Terms) : ℝ := metric U 0 + U 0 2 1 0 0 0 + U 0 1 2 0 0 0
def opQ (mu : ℕ → ℝ) (nu : ℕ → ℕ → ℝ) (Z β : ℝ) (U : Terms) (p : ℕ) : ℝ :=
  if p < 3 then mu p * metric (turn U p) 0 + nu p 0 * (turn U p 2 1 0 0 0 0 + turn U p 1 2 0 0 0 0)
    + nu p 1 * (turn U p 2 0 1 0 0 0 + turn U p 1 0 2 0 0 0)
  else Z * (coul U - β * volu U) - mu 0 * lap (turn U 0) - mu 1 * lap (turn U 1) - mu 2 * lap (turn U 2)

def spare (m u v : ℝ) : ℝ := min (m - u) ((m - u) * (m - v) - m * m)
lemma lend {m u v x y : ℝ} (h : 0 < spare m u v) (hx : 0 < x) (hy : 0 < y) (φ a b : ℝ) :
    0 ≤ φ ^ 2 * ((x + y) * x * y) * (m * (a - b) ^ 2 - u * a ^ 2 - v * b ^ 2) := by
  obtain ⟨h1, h2⟩ := lt_min_iff.1 h
  --> h1 : 0 < m - u;  h2 : 0 < (m - u) * (m - v) - m * m
  refine mul_nonneg (by positivity) (nonneg_of_mul_nonneg_right ?_ h1)
  --> ⊢ 0 ≤ (m - u) * (m * (a - b) ^ 2 - u * a ^ 2 - v * b ^ 2)
  linarith [sq_nonneg ((m - u) * a - m * b), mul_nonneg h2.le (sq_nonneg b)]

structure Cert where
  (L Z β : ℝ)
  (mu c0 c1 : ℕ → ℝ)
  (n nw M : ℕ → ℕ)
  (nu cut r t : ℕ → ℕ → ℝ)
  c : ℕ → ℕ → ℕ → ℝ

namespace Cert
variable (s : Cert)
def N (d : ℕ) : ℕ := max (s.n d + (s.n d + 4)) (s.nw d + 5)
def U (I J K : ℕ) : Terms := fun a b c d e f => tr s.n s.c (MM s.L a d I) (MM s.L b e J) (MM s.L c f K)
def w (p d I : ℕ) : ℝ := if p = d then sh 2 (s.nw d) (s.t d) I else sh 5 (s.nw d) (s.r d) I
/-- The five polynomials that must be nonnegative on the unit cube. -/
def poly (p I J K : ℕ) : ℝ :=
  if p = 4 then sh 0 (s.n 2) (fun k => sh 0 (s.n 1) (fun j => sh 0 (s.n 0) (s.c · j k) I) J) K - (if I + J + K = 0 then 1 else 0)
  else mul3 s.n (s.n · + 4) s.c (fun I J K => opQ s.mu s.nu s.Z s.β (s.U I J K) p) I J K + (if p = 3 then s.Z else -s.Z) * (s.w p 0 I * s.w p 1 J * s.w p 2 K)
def B (d c : ℕ) : ℕ → ℕ → ℝ := bern (s.N d) (s.cut d c) (s.cut d (c + 1))
def μ : P := (s.mu 0 / s.Z, s.mu 1 / s.Z, s.mu 2 / s.Z)
def ρ (d : ℕ) (x : ℝ) : ℝ := AA s.L x ^ 3 * ∑ i ∈ range (s.nw d), AA s.L x ^ i * s.r d i
def τ (d : ℕ) (x : ℝ) : ℝ := ∑ i ∈ range (s.nw d), AA s.L x ^ i * s.t d i

structure Valid : Prop where
  L0 : 0 < s.L
  Z0 : 0 < s.Z
  loans : 0 < spare (s.mu 2) (s.nu 0 0) (s.nu 1 0) ∧ 0 < spare (s.mu 1) (s.nu 0 1) (s.nu 2 0) ∧ 0 < spare (s.mu 0) (s.nu 1 1) (s.nu 2 1)
  ends : ∀ d < 3, s.cut d 0 = 0 ∧ s.cut d (s.M d) = 1 ∧ 0 < s.c0 d ∧ s.c0 d < s.c1 d
  stein : ∀ d < 3, ∀ I < s.nw d + 2, s.c0 d * I * sh 0 (s.nw d) (s.t d) I
    = s.L * s.L * (s.c0 d * sh 1 (s.nw d) (s.r d) I - s.c1 d * sh 2 (s.nw d) (s.r d) I)
  one : ∀ p < 4, ∀ d < 3, ∀ c < s.M d, ∀ m < s.N d, 0 ≤ ∑ i ∈ range (s.N d), s.B d c m i * s.w p d i
  three : ∀ p < 5, ∀ i < s.N 0, ∀ a < s.M 0, ∀ j < s.N 1, ∀ b < s.M 1, ∀ k < s.N 2, ∀ c < s.M 2,
    0 ≤ tr s.N (s.poly p) (s.B 0 a i) (s.B 1 b j) (s.B 2 c k)

def jets (q : P) : Terms := fun a b c d e f => q.1 ^ a * q.2.1 ^ b * q.2.2 ^ c * tr s.n s.c (gg s.L d q.1) (gg s.L e q.2.1) (gg s.L f q.2.2)

lemma exists_fn (L0 : 0 < s.L) (μ : P) : ∃ φ : Fn, (∀ q, φ.v q = tr s.n s.c (gg s.L 0 q.1) (gg s.L 0 q.2.1) (gg s.L 0 q.2.2)) ∧
    Green μ φ fun q => -(μ.1 * lap (turn (s.jets q) 0) + μ.2.1 * lap (turn (s.jets q) 1) + μ.2.2 * lap (turn (s.jets q) 2)) := by
  obtain ⟨p, hp⟩ : ∃ p : ℕ → ℕ → ℕ → P → ℝ, ∀ d e f q, tr s.n s.c (gg s.L d q.1) (gg s.L e q.2.1) (gg s.L f q.2.2) = p d e f q := ⟨_, fun _ _ _ _ => rfl⟩
  have ex (d e f) : ∃ F : Fn, ∀ q, F.v q = p d e f q ∧ F.x q = q.1 * p (d + 1) e f q ∧ F.y q = q.2.1 * p d (e + 1) f q ∧ F.z q = q.2.2 * p d e (f + 1) q := by
    have G (X : Fn) (h : ∀ q ∈ O, 0 < X.v q) (d i) : ∃ F : Fn, ∀ q, F.v q = gg s.L d (X.v q) i ∧ F.x q = gg s.L (d + 1) (X.v q) i * X.x q ∧
        F.y q = gg s.L (d + 1) (X.v q) i * X.y q ∧ F.z q = gg s.L (d + 1) (X.v q) i * X.z q := ⟨X.comp (gg s.L d · i) (gg s.L (d + 1) · i)
      ((Bd.const _).mul ((bd_AA L0 X.b0 h).pow _)) ((Bd.const _).mul ((bd_AA L0 X.b0 h).pow _)) fun q hq => gg_deriv L0 (h q hq) d i,
      fun q => ⟨rfl, rfl, rfl, rfl⟩⟩
    choose X hX using G .X fun _ h => h.1
    --> X : ℕ → ℕ → Fn
    --> hX : ∀ (d i : ℕ) (q : P), (X d i).v q = gg s.L d (Fn.X.v q) i ∧ (X d i).x q = gg s.L (d + 1) (Fn.X.v q) i * Fn.X.x q ∧ (X d i).y q = gg s.L (d + 1) (Fn.X.v q) i * Fn.X.y q ∧ (X d i).z q = gg s.L (d + 1) (Fn.X.v q) i * Fn.X.z q
    choose Y hY using G .Y fun _ h => h.2.1
    --> Y : ℕ → ℕ → Fn
    --> hY : ∀ (d i : ℕ) (q : P), (Y d i).v q = gg s.L d (Fn.Y.v q) i ∧ (Y d i).x q = gg s.L (d + 1) (Fn.Y.v q) i * Fn.Y.x q ∧ (Y d i).y q = gg s.L (d + 1) (Fn.Y.v q) i * Fn.Y.y q ∧ (Y d i).z q = gg s.L (d + 1) (Fn.Y.v q) i * Fn.Y.z q
    choose Z hZ using G .Z fun _ h => h.2.2
    --> Z : ℕ → ℕ → Fn
    --> hZ : ∀ (d i : ℕ) (q : P), (Z d i).v q = gg s.L d (Fn.Z.v q) i ∧ (Z d i).x q = gg s.L (d + 1) (Fn.Z.v q) i * Fn.Z.x q ∧ (Z d i).y q = gg s.L (d + 1) (Fn.Z.v q) i * Fn.Z.y q ∧ (Z d i).z q = gg s.L (d + 1) (Fn.Z.v q) i * Fn.Z.z q
    refine ⟨.sum (s.n 2) fun k => Z f k * .sum (s.n 1) fun j => Y e j * .sum (s.n 0) fun i => X d i * .C (s.c i j k), fun q => ?_⟩
    --> q : P  ⊢ (long)
    fn_simp [hX, hY, hZ, ← hp, tr, sum_const_zero, true_and]
    simp only [mul_sum]
    refine ⟨?_, ?_, ?_⟩ <;> exact sum_congr rfl fun _ _ => sum_congr rfl fun _ _ => sum_congr rfl fun _ _ => by ring
  choose F hF using ex
  --> F : ℕ → ℕ → ℕ → Fn
  --> hF : ∀ (d e f : ℕ) (q : P), (F d e f).v q = p d e f q ∧ (F d e f).x q = q.1 * p (d + 1) e f q ∧ (F d e f).y q = q.2.1 * p d (e + 1) f q ∧ (F d e f).z q = q.2.2 * p d e (f + 1) q
  let flux (m1 m2 m3 : ℝ) (x y z gx gy gz : Fn) :=
    .C m1 * (y + z) * (x + y + z) * gx + .C m2 * (x + z) * z * (gx - gz) + .C m3 * (x + y) * y * (gx - gy)
  refine ⟨F 0 0 0, fun q => by simp only [hF, hp], green (flux μ.1 μ.2.1 μ.2.2 .X .Y .Z (F 1 0 0) (F 0 1 0) (F 0 0 1))
    (flux μ.2.1 μ.1 μ.2.2 .Y .X .Z (F 0 1 0) (F 1 0 0) (F 0 0 1)) (flux μ.2.2 μ.1 μ.2.1 .Z .X .Y (F 0 0 1) (F 1 0 0) (F 0 1 0)) (fun q hq u v w => ?_) fun q hq => ?_⟩
  --> q : P;  hq : q ∈ O;  u v w : ℝ
  --> ⊢ T μ q u v w ((F 0 0 0).x q / q.1) ((F 0 0 0).y q / q.2.1) ((F 0 0 0).z q / q.2.2) = u * q.1 * (flux μ.1 μ.2.1 μ.2.2 Fn.X Fn.Y Fn.Z (F 1 0 0) (F 0 1 0) (F 0 0 1)).v q + v * q.2.1 * (flux μ.2.1 μ.1 μ.2.2 Fn.Y Fn.X Fn.Z (F 0 1 0) (F 1 0 0) (F 0 0 1)).v q + w * q.2.2 * (flux μ.2.2 μ.1 μ.2.1 Fn.Z Fn.X Fn.Y (F 0 0 1) (F 1 0 0) (F 0 1 0)).v q
  · obtain ⟨x, y, z⟩ := mem_O.1 hq
    --> x : 0 < q.1;  y : 0 < q.2.1;  z : 0 < q.2.2
    fn_simp [flux, hF, mul_div_cancel_left₀ _ x.ne', mul_div_cancel_left₀ _ y.ne', mul_div_cancel_left₀ _ z.ne', T, sm]; ring
  --> q : P;  hq : q ∈ O  ⊢ (long)
  · simp [flux, hF, lap, turn, metric, drift, jets, hp]; ring

lemma w_sum (p d : ℕ) (A : ℝ) : ∑ I ∈ range (s.N d), A ^ I * s.w p d I =
    if p = d then A ^ 2 * ∑ i ∈ range (s.nw d), A ^ i * s.t d i else A ^ 5 * ∑ i ∈ range (s.nw d), A ^ i * s.r d i := by
  unfold w; /-> ⊢ (∑ I ∈ range (s.N d), A ^ I * if p = d then sh 2 (s.nw d) (s.t d) I else sh 5 (s.nw d) (s.r d) I) = … -/ split_ifs <;> exact sh_sum (by unfold N; omega) _ _

variable {s} (v : s.Valid)
include v
lemma Valid.weight {d : ℕ} (h : d < 3) : Wt (s.ρ d) (s.τ d) (s.L * (s.c1 d - s.c0 d) / s.c0 d) := by
  have pos (p) (hp : p < 4) (A : ℝ) (A0 : 0 < A) (A1 : A < 1) : 0 ≤ ∑ I ∈ range (s.N d), A ^ I * s.w p d I := by
    obtain ⟨c, hc, b, b0, e⟩ := bernstein (s.N d) (v.ends d h).1 (v.ends d h).2.1 A0 A1
    --> c : ℕ;  hc : c < s.M d;  b : ℕ → ℝ;  b0 : ∀ (m : ℕ), 0 ≤ b m
    --> e : ∀ i < s.N d, A ^ i = ∑ m ∈ range (s.N d), b m * bern (s.N d) (s.cut d c) (s.cut d (c + 1)) m i
    rw [sum_congr rfl fun i hi => by rw [e i (mem_range.1 hi)], ← pull]
    --> ⊢ 0 ≤ ∑ I ∈ range (s.N d), b I * ∑ i ∈ range (s.N d), bern (s.N d) (s.cut d c) (s.cut d (c + 1)) I i * s.w p d i
    exact sum_nonneg fun m hm => mul_nonneg (b0 m) (v.one p hp d h c hc m (mem_range.1 hm))
  refine wt_poly v.L0 (v.ends d h).2.2.1 (v.ends d h).2.2.2 (fun A A0 A1 => ?_) (fun A A0 A1 => ?_) (v.stein d h)
  --> A : ℝ;  A0 : 0 < A;  A1 : A < 1  ⊢ 0 ≤ ∑ i ∈ range (s.nw d), A ^ i * s.r d i
  · have := pos 3 (by simp) A A0 A1; rw [w_sum, if_neg (by omega)] at this; /-> this : 0 ≤ A ^ 5 * ∑ i ∈ range (s.nw d), A ^ i * s.r d i -/ exact nonneg_of_mul_nonneg_right this (by positivity)
  --> A : ℝ;  A0 : 0 < A;  A1 : A < 1  ⊢ 0 ≤ ∑ i ∈ range (s.nw d), A ^ i * s.t d i
  · have := pos d (by omega) A A0 A1; rw [w_sum, if_pos rfl] at this; /-> this : 0 ≤ A ^ 2 * ∑ i ∈ range (s.nw d), A ^ i * s.t d i -/ exact nonneg_of_mul_nonneg_right this (by positivity)

lemma Valid.pointwise : ∃ (φ : Fn) (K : P → ℝ), Green s.μ φ K ∧ ∀ q ∈ O, 1 ≤ φ.v q ∧
    0 ≤ φ.v q * (K q + vw s.β q * φ.v q) + s.ρ 0 q.1 * s.ρ 1 q.2.1 * s.ρ 2 q.2.2 ∧
    ∀ a b c, s.τ 0 q.1 * s.ρ 1 q.2.1 * s.ρ 2 q.2.2 * a ^ 2 + s.ρ 0 q.1 * s.τ 1 q.2.1 * s.ρ 2 q.2.2 * b ^ 2
      + s.ρ 0 q.1 * s.ρ 1 q.2.1 * s.τ 2 q.2.2 * c ^ 2 ≤ φ.v q ^ 2 * T s.μ q a b c a b c := by
  obtain ⟨φ, hφ, gr⟩ := s.exists_fn v.L0 s.μ
  --> φ : Fn;  hφ : ∀ (q : P), φ.v q = tr s.n s.c (gg s.L 0 q.1) (gg s.L 0 q.2.1) (gg s.L 0 q.2.2)
  --> gr : Green s.μ φ fun q => -(s.μ.1 * lap (turn (s.jets q) 0) + s.μ.2.1 * lap (turn (s.jets q) 1) + s.μ.2.2 * lap (turn (s.jets q) 2))
  refine ⟨φ, _, gr, fun q hq => ?_⟩
  --> q : P;  hq : q ∈ O
  --> ⊢ 1 ≤ φ.v q ∧ 0 ≤ φ.v q * (-(s.μ.1 * lap (turn (s.jets q) 0) + s.μ.2.1 * lap (turn (s.jets q) 1) + s.μ.2.2 * lap (turn (s.jets q) 2)) + vw s.β q * φ.v q) + … ∧ …
  obtain ⟨x, y, z⟩ := mem_O.1 hq
  --> x : 0 < q.1;  y : 0 < q.2.1;  z : 0 < q.2.2
  have A0 := AA_pos v.L0 x; have B0 := AA_pos v.L0 y; have C0 := AA_pos v.L0 z; have Z0 := v.Z0
  --> A0 : 0 < AA s.L q.1;  B0 : 0 < AA s.L q.2.1;  C0 : 0 < AA s.L q.2.2;  Z0 : 0 < s.Z
  have pos (p) (hp : p < 5) : 0 ≤ tr s.N (s.poly p) (AA s.L q.1 ^ ·) (AA s.L q.2.1 ^ ·) (AA s.L q.2.2 ^ ·) := by
    obtain ⟨a, ha, f, f0, ef⟩ := bernstein (s.N 0) (v.ends 0 (by simp)).1 (v.ends 0 (by simp)).2.1 A0 (AA_lt v.L0 x)
    --> a : ℕ;  ha : a < s.M 0;  f : ℕ → ℝ;  f0 : ∀ (m : ℕ), 0 ≤ f m
    --> ef : ∀ i < s.N 0, AA s.L q.1 ^ i = ∑ m ∈ range (s.N 0), f m * bern (s.N 0) (s.cut 0 a) (s.cut 0 (a + 1)) m i
    obtain ⟨b, hb, g, g0, eg⟩ := bernstein (s.N 1) (v.ends 1 (by simp)).1 (v.ends 1 (by simp)).2.1 B0 (AA_lt v.L0 y)
    --> b : ℕ;  hb : b < s.M 1;  g : ℕ → ℝ;  g0 : ∀ (m : ℕ), 0 ≤ g m
    --> eg : ∀ i < s.N 1, AA s.L q.2.1 ^ i = ∑ m ∈ range (s.N 1), g m * bern (s.N 1) (s.cut 1 b) (s.cut 1 (b + 1)) m i
    obtain ⟨c, hc, h, h0, eh⟩ := bernstein (s.N 2) (v.ends 2 (by simp)).1 (v.ends 2 (by simp)).2.1 C0 (AA_lt v.L0 z)
    --> c : ℕ;  hc : c < s.M 2;  h : ℕ → ℝ;  h0 : ∀ (m : ℕ), 0 ≤ h m
    --> eh : ∀ i < s.N 2, AA s.L q.2.2 ^ i = ∑ m ∈ range (s.N 2), h m * bern (s.N 2) (s.cut 2 c) (s.cut 2 (c + 1)) m i
    rw [tr_congr ef eg eh, ← tr_tr]
    --> ⊢ 0 ≤ tr s.N (fun I J K => tr s.N (s.poly p) (bern (s.N 0) (s.cut 0 a) (s.cut 0 (a + 1)) I) (bern (s.N 1) (s.cut 1 b) (s.cut 1 (b + 1)) J) (bern (s.N 2) (s.cut 2 c) (s.cut 2 (c + 1)) K)) f g h
    exact sum_nonneg fun k hk => mul_nonneg (h0 k) <| sum_nonneg fun j hj => mul_nonneg (g0 j) <| sum_nonneg fun i hi => mul_nonneg (f0 i) <|
      v.three p hp i (mem_range.1 hi) a ha j (mem_range.1 hj) b hb k (mem_range.1 hk) c hc
  have g0 (x) : gg s.L 0 x = (AA s.L x ^ ·) := by ext; /-> x✝ : ℕ  ⊢ gg s.L 0 x x✝ = AA s.L x ^ x✝ -/ simp [gg, rise]
  have eφ := hφ q; rw [g0, g0, g0] at eφ
  --> eφ : φ.v q = tr s.n s.c (fun x => AA s.L q.1 ^ x) (fun x => AA s.L q.2.1 ^ x) fun x => AA s.L q.2.2 ^ x
  have eU (a b c d e f : ℕ) (h : a ≤ 2 ∧ b ≤ 2 ∧ c ≤ 2 ∧ d ≤ 2 ∧ e ≤ 2 ∧ f ≤ 2) :
      tr (s.n · + 4) (fun I J K => s.U I J K a b c d e f) (AA s.L q.1 ^ ·) (AA s.L q.2.1 ^ ·) (AA s.L q.2.2 ^ ·)
        = (AA s.L q.1 * AA s.L q.2.1 * AA s.L q.2.2) ^ 2 * s.jets q a b c d e f := by
    unfold U
    --> ⊢ (tr (fun x => s.n x + 4) (fun I J K => tr s.n s.c (MM s.L a d I) (MM s.L b e J) (MM s.L c f K)) (fun x => AA s.L q.1 ^ x) (fun x => AA s.L q.2.1 ^ x) fun x => AA s.L q.2.2 ^ x) = …
    rw [tr_tr, tr_congr (fun i => MM_sum v.L0 x h.1 h.2.2.2.1) (fun i => MM_sum v.L0 y h.2.1 h.2.2.2.2.1)
      (fun i => MM_sum v.L0 z h.2.2.1 h.2.2.2.2.2), tr_scale, jets]; /-> ⊢ AA s.L q.1 ^ 2 * q.1 ^ a * (AA s.L q.2.1 ^ 2 * q.2.1 ^ b) * (AA s.L q.2.2 ^ 2 * q.2.2 ^ c) * tr s.n s.c (gg s.L d q.1) (gg s.L e q.2.1) (gg s.L f q.2.2) = … * (q.1 ^ a * q.2.1 ^ b * q.2.2 ^ c * tr s.n s.c (gg s.L d q.1) (gg s.L e q.2.1) (gg s.L f q.2.2)) -/ ring
  have key (p) (hp : p < 4) : 0 ≤ (φ.v q * opQ s.mu s.nu s.Z s.β (s.jets q) p) / s.Z + (if p = 3 then 1 else -1) *
      ((if p = 0 then s.τ 0 q.1 else s.ρ 0 q.1) * (if p = 1 then s.τ 1 q.2.1 else s.ρ 1 q.2.1) * (if p = 2 then s.τ 2 q.2.2 else s.ρ 2 q.2.2)) := by
    have e : tr (s.n · + 4) (fun I J K => opQ s.mu s.nu s.Z s.β (s.U I J K) p) (AA s.L q.1 ^ ·) (AA s.L q.2.1 ^ ·) (AA s.L q.2.2 ^ ·)
        = (AA s.L q.1 * AA s.L q.2.1 * AA s.L q.2.2) ^ 2 * opQ s.mu s.nu s.Z s.β (s.jets q) p := by
      interval_cases p <;> simp only [opQ, lap, metric, drift, coul, volu, turn, Nat.reduceLT, Nat.reduceEqDiff, ↓reduceIte, Nat.lt_irrefl] <;>
        simp (disch := decide) only [tr_add, tr_sub, tr_mul, eU] <;> ring
    have := pos p (by omega)
    --> this : 0 ≤ tr s.N (s.poly p) (fun x => AA s.L q.1 ^ x) (fun x => AA s.L q.2.1 ^ x) fun x => AA s.L q.2.2 ^ x
    unfold poly at this
    --> this : 0 ≤ tr s.N (fun I J K => if p = 4 then sh 0 (s.n 2) (fun k => sh 0 (s.n 1) (fun j => sh 0 (s.n 0) (fun x => s.c x j k) I) J) K - if I + J + K = 0 then 1 else 0 else mul3 s.n (fun x => s.n x + 4) s.c (fun I J K => opQ s.mu s.nu s.Z s.β (s.U I J K) p) I J K + (if p = 3 then s.Z else -s.Z) * (s.w p 0 I * s.w p 1 J * s.w p 2 K)) (fun x => AA s.L q.1 ^ x) (fun x => AA s.L q.2.1 ^ x) fun x => AA s.L q.2.2 ^ x
    simp only [if_neg hp.ne] at this
    --> this : 0 ≤ tr s.N (fun I J K => …) (fun x => AA s.L q.1 ^ x) (fun x => AA s.L q.2.1 ^ x) fun x => AA s.L q.2.2 ^ x
    rw [tr_add, tr_mul, tr_one, tr_mul3 (N := s.N) (n := s.n) (m := (s.n · + 4)) (fun d => le_max_left ..), ← eφ, e, w_sum, w_sum, w_sum] at this
    refine nonneg_of_mul_nonneg_right (a := s.Z * (AA s.L q.1 * AA s.L q.2.1 * AA s.L q.2.2) ^ 2) (this.trans_eq ?_) (by positivity)
    obtain ⟨R, hR⟩ : ∃ R, opQ s.mu s.nu s.Z s.β (s.jets q) p = R * s.Z := ⟨_, (div_mul_cancel₀ _ Z0.ne').symm⟩
    rw [hR, mul_div_assoc, mul_div_cancel_right₀ _ Z0.ne']
    interval_cases p <;> simp only [ρ, τ, Nat.reduceEqDiff, ↓reduceIte] <;> ring
  have k0 := key 0 (by simp); have k1 := key 1 (by simp); have k2 := key 2 (by simp); have k3 := key 3 (by simp)
  --> k0 : 0 ≤ φ.v q * opQ s.mu s.nu s.Z s.β (s.jets q) 0 / s.Z + (if 0 = 3 then 1 else -1) * (((if 0 = 0 then s.τ 0 q.1 else s.ρ 0 q.1) * if 0 = 1 then s.τ 1 q.2.1 else s.ρ 1 q.2.1) * if 0 = 2 then s.τ 2 q.2.2 else s.ρ 2 q.2.2)
  --> k1 : 0 ≤ φ.v q * opQ s.mu s.nu s.Z s.β (s.jets q) 1 / s.Z + (if 1 = 3 then 1 else -1) * (((if 1 = 0 then s.τ 0 q.1 else s.ρ 0 q.1) * if 1 = 1 then s.τ 1 q.2.1 else s.ρ 1 q.2.1) * if 1 = 2 then s.τ 2 q.2.2 else s.ρ 2 q.2.2)
  --> k2 : 0 ≤ φ.v q * opQ s.mu s.nu s.Z s.β (s.jets q) 2 / s.Z + (if 2 = 3 then 1 else -1) * (((if 2 = 0 then s.τ 0 q.1 else s.ρ 0 q.1) * if 2 = 1 then s.τ 1 q.2.1 else s.ρ 1 q.2.1) * if 2 = 2 then s.τ 2 q.2.2 else s.ρ 2 q.2.2)
  --> k3 : 0 ≤ φ.v q * opQ s.mu s.nu s.Z s.β (s.jets q) 3 / s.Z + (if 3 = 3 then 1 else -1) * (((if 3 = 0 then s.τ 0 q.1 else s.ρ 0 q.1) * if 3 = 1 then s.τ 1 q.2.1 else s.ρ 1 q.2.1) * if 3 = 2 then s.τ 2 q.2.2 else s.ρ 2 q.2.2)
  simp only [opQ, Nat.reduceLT, Nat.reduceEqDiff, ↓reduceIte, Nat.lt_irrefl] at k0 k1 k2 k3
  --> k0 : 0 ≤ φ.v q * (s.mu 0 * metric (turn (s.jets q) 0) 0 + s.nu 0 0 * (turn (s.jets q) 0 2 1 0 0 0 0 + turn (s.jets q) 0 1 2 0 0 0 0) + s.nu 0 1 * (turn (s.jets q) 0 2 0 1 0 0 0 + turn (s.jets q) 0 1 0 2 0 0 0)) / s.Z + -1 * (s.τ 0 q.1 * s.ρ 1 q.2.1 * s.ρ 2 q.2.2)
  --> k1 : 0 ≤ φ.v q * (s.mu 1 * metric (turn (s.jets q) 1) 0 + s.nu 1 0 * (turn (s.jets q) 1 2 1 0 0 0 0 + turn (s.jets q) 1 1 2 0 0 0 0) + s.nu 1 1 * (turn (s.jets q) 1 2 0 1 0 0 0 + turn (s.jets q) 1 1 0 2 0 0 0)) / s.Z + -1 * (s.ρ 0 q.1 * s.τ 1 q.2.1 * s.ρ 2 q.2.2)
  --> k2 : 0 ≤ φ.v q * (s.mu 2 * metric (turn (s.jets q) 2) 0 + s.nu 2 0 * (turn (s.jets q) 2 2 1 0 0 0 0 + turn (s.jets q) 2 1 2 0 0 0 0) + s.nu 2 1 * (turn (s.jets q) 2 2 0 1 0 0 0 + turn (s.jets q) 2 1 0 2 0 0 0)) / s.Z + -1 * (s.ρ 0 q.1 * s.ρ 1 q.2.1 * s.τ 2 q.2.2)
  --> k3 : 0 ≤ φ.v q * (s.Z * (coul (s.jets q) - s.β * volu (s.jets q)) - s.mu 0 * lap (turn (s.jets q) 0) - s.mu 1 * lap (turn (s.jets q) 1) - s.mu 2 * lap (turn (s.jets q) 2)) / s.Z + 1 * (s.ρ 0 q.1 * s.ρ 1 q.2.1 * s.ρ 2 q.2.2)
  refine ⟨?_, k3.trans_eq ?_, fun a b c => ?_⟩
  --> ⊢ 1 ≤ φ.v q
  · have := pos 4 (by simp)
    --> this : 0 ≤ tr s.N (s.poly 4) (fun x => AA s.L q.1 ^ x) (fun x => AA s.L q.2.1 ^ x) fun x => AA s.L q.2.2 ^ x
    unfold poly at this
    --> this : 0 ≤ tr s.N (fun I J K => if 4 = 4 then sh 0 (s.n 2) (fun k => sh 0 (s.n 1) (fun j => sh 0 (s.n 0) (fun x => s.c x j k) I) J) K - if I + J + K = 0 then 1 else 0 else mul3 s.n (fun x => s.n x + 4) s.c (fun I J K => opQ s.mu s.nu s.Z s.β (s.U I J K) 4) I J K + (if 4 = 3 then s.Z else -s.Z) * (s.w 4 0 I * s.w 4 1 J * s.w 4 2 K)) (fun x => AA s.L q.1 ^ x) (fun x => AA s.L q.2.1 ^ x) fun x => AA s.L q.2.2 ^ x
    simp only [↓reduceIte] at this
    --> this : 0 ≤ tr s.N (fun I J K => …) (fun x => AA s.L q.1 ^ x) (fun x => AA s.L q.2.1 ^ x) fun x => AA s.L q.2.2 ^ x
    rw [tr_sub, sub_nonneg] at this
    --> this : (tr s.N (fun I J K => if I + J + K = 0 then 1 else 0) (fun x => AA s.L q.1 ^ x) (fun x => AA s.L q.2.1 ^ x) fun x => AA s.L q.2.2 ^ x) ≤ tr s.N (fun I J => sh 0 (s.n 2) fun k => …) (fun x => AA s.L q.1 ^ x) (fun x => AA s.L q.2.1 ^ x) fun x => AA s.L q.2.2 ^ x
    have n0 (d) : 0 < s.N d := by unfold N; /-> ⊢ 0 < max (s.n d + (s.n d + 4)) (s.nw d + 5) -/ omega
    have n1 (d) : 0 + s.n d ≤ s.N d := by unfold N; /-> ⊢ 0 + s.n d ≤ max (s.n d + (s.n d + 4)) (s.nw d + 5) -/ omega
    have ps (N m K : ℕ) (u : ℕ → ℝ) (F : ℕ → ℕ → ℝ) : ∑ I ∈ range N, u I * sh 0 m (F I) K = sh 0 m (fun k => ∑ I ∈ range N, u I * F I k) K := by
      unfold sh; /-> ⊢ (∑ I ∈ range N, u I * if 0 ≤ K ∧ K - 0 < m then F I (K - 0) else 0) = if 0 ≤ K ∧ K - 0 < m then … (K - 0) else 0 -/ split_ifs <;> simp
    refine le_trans (le_of_eq ?_) (this.trans_eq ?_)
    --> ⊢ 1 = tr s.N (fun I J K => if I + J + K = 0 then 1 else 0) (fun x => AA s.L q.1 ^ x) (fun x => AA s.L q.2.1 ^ x) fun x => AA s.L q.2.2 ^ x
    · simp [tr, ite_and, n0]
    --> ⊢ (tr s.N (fun I J => sh 0 (s.n 2) fun k => sh 0 (s.n 1) (fun j => sh 0 (s.n 0) (fun x => s.c x j k) I) J) (fun x => AA s.L q.1 ^ x) (fun x => AA s.L q.2.1 ^ x) fun x => AA s.L q.2.2 ^ x) = φ.v q
    · simp only [eφ, tr, ps, sh_sum (n1 _), pow_zero, one_mul]
  --> ⊢ φ.v q * (s.Z * (coul (s.jets q) - s.β * volu (s.jets q)) - s.mu 0 * lap (turn (s.jets q) 0) - s.mu 1 * lap (turn (s.jets q) 1) - s.mu 2 * lap (turn (s.jets q) 2)) / s.Z + 1 * (s.ρ 0 q.1 * s.ρ 1 q.2.1 * s.ρ 2 q.2.2) = …
  · have : coul (s.jets q) - s.β * volu (s.jets q) = vw s.β q * φ.v q := by simp only [coul, volu, metric, jets, ← hφ, vw, wt]; ring
    simp only [this, μ]; field_simp; /-> ⊢ φ.v q * (φ.v q * s.Z * vw s.β q - s.mu 0 * lap (turn (s.jets q) 0) - s.mu 1 * lap (turn (s.jets q) 1) - s.mu 2 * lap (turn (s.jets q) 2)) + s.Z * s.ρ 0 q.1 * s.ρ 1 q.2.1 * s.ρ 2 q.2.2 = φ.v q * (-(s.mu 0 * lap (turn (s.jets q) 0) + s.mu 1 * lap (turn (s.jets q) 1) + s.mu 2 * lap (turn (s.jets q) 2)) + φ.v q * s.Z * vw s.β q) + s.Z * s.ρ 0 q.1 * s.ρ 1 q.2.1 * s.ρ 2 q.2.2 -/ ring
  --> a b c : ℝ
  · refine sub_nonneg.1 ((add_nonneg (add_nonneg (add_nonneg (mul_nonneg k0 (sq_nonneg a)) (mul_nonneg k1 (sq_nonneg b))) (mul_nonneg k2 (sq_nonneg c)))
      (div_nonneg (add_nonneg (add_nonneg (lend v.loans.1 x y (φ.v q) a b) (lend v.loans.2.1 x z (φ.v q) a c)) (lend v.loans.2.2 y z (φ.v q) b c)) Z0.le)).trans_eq ?_)
    simp only [metric, turn, Nat.reduceEqDiff, ↓reduceIte, jets, ← hφ, μ, T, sm]; ring

theorem Valid.gap (hμ : s.μ ∈ O) : Gap s.μ s.β := by
  obtain ⟨φ, K, gr, h⟩ := v.pointwise
  --> φ : Fn;  K : P → ℝ;  gr : Green s.μ φ K
  --> h : ∀ q ∈ O, 1 ≤ φ.v q ∧ 0 ≤ φ.v q * (K q + vw s.β q * φ.v q) + s.ρ 0 q.1 * s.ρ 1 q.2.1 * s.ρ 2 q.2.2 ∧ ∀ (a b c : ℝ), s.τ 0 q.1 * s.ρ 1 q.2.1 * s.ρ 2 q.2.2 * a ^ 2 + s.ρ 0 q.1 * s.τ 1 q.2.1 * s.ρ 2 q.2.2 * b ^ 2 + s.ρ 0 q.1 * s.ρ 1 q.2.1 * s.τ 2 q.2.2 * c ^ 2 ≤ φ.v q ^ 2 * T s.μ q a b c a b c
  exact gap_of (v.weight (d := 0) (by simp)) (v.weight (d := 1) (by simp)) (v.weight (d := 2) (by simp)) hμ gr (fun q a => (h q a).1)
    (fun q a => (h q a).2.1) fun q a => (h q a).2.2

/-- Without a Poincaré weight, the supersolution bounds the ground state itself. -/
theorem Valid.direct (hμ : s.μ ∈ O) (z : s.nw 0 = 0) {lo : ℝ} (le : lo ≤ s.β) (u : Fn) (hu : Adm s.μ u) : 0 ≤ Q s.μ lo u := by
  obtain ⟨φ, K, gr, h⟩ := v.pointwise
  --> φ : Fn;  K : P → ℝ;  gr : Green s.μ φ K
  --> h : ∀ q ∈ O, 1 ≤ φ.v q ∧ 0 ≤ φ.v q * (K q + vw s.β q * φ.v q) + s.ρ 0 q.1 * s.ρ 1 q.2.1 * s.ρ 2 q.2.2 ∧ ∀ (a b c : ℝ), s.τ 0 q.1 * s.ρ 1 q.2.1 * s.ρ 2 q.2.2 * a ^ 2 + s.ρ 0 q.1 * s.τ 1 q.2.1 * s.ρ 2 q.2.2 * b ^ 2 + s.ρ 0 q.1 * s.ρ 1 q.2.1 * s.τ 2 q.2.2 * c ^ 2 ≤ φ.v q ^ 2 * T s.μ q a b c a b c
  refine barta hμ gr (fun q a => (h q a).1) (fun q a => ?_) u hu
  --> q : P;  a : q ∈ O  ⊢ 0 ≤ φ.v q * (K q + vw lo q * φ.v q)
  have := (h q a).2.1
  --> this : 0 ≤ φ.v q * (K q + vw s.β q * φ.v q) + s.ρ 0 q.1 * s.ρ 1 q.2.1 * s.ρ 2 q.2.2
  rw [show s.ρ 0 q.1 = 0 by simp [ρ, z]] at this
  --> this : 0 ≤ φ.v q * (K q + vw s.β q * φ.v q) + 0 * s.ρ 1 q.2.1 * s.ρ 2 q.2.2
  unfold vw at this ⊢
  --> this : 0 ≤ φ.v q * (K q + ((q.1 + q.2.2) * (q.2.1 + q.2.2) - (q.1 + q.2.1) * (q.1 + q.2.1 + 2 * q.2.2) - s.β * wt q) * φ.v q) + 0 * s.ρ 1 q.2.1 * s.ρ 2 q.2.2
  --> ⊢ 0 ≤ φ.v q * (K q + ((q.1 + q.2.2) * (q.2.1 + q.2.2) - (q.1 + q.2.1) * (q.1 + q.2.1 + 2 * q.2.2) - lo * wt q) * φ.v q)
  linarith [mul_nonneg (mul_nonneg (sub_nonneg.2 le) (wt_pos a).le) (sq_nonneg (φ.v q))]
end Cert

end TB
end

/-! ## The numerical facts give a valid certificate -/
noncomputable section
namespace TB
open Finset

def cert : Cert :=
  { L := Numerics.L, Z := Numerics.Z, β := Numerics.beta, mu := Numerics.mu, nu := Numerics.nu, c0 := Numerics.item 2, c1 := fun d => Numerics.item 2 (3 + d),
    n := Numerics.phiSize, nw := Numerics.weightSize, M := fun _ => Numerics.cells, cut := Numerics.cut,
    r := fun d => Numerics.item (3 + d), t := fun d => Numerics.item (6 + d), c := Numerics.phi }

lemma mass_pos (i : Fin 3) : 0 < ![firstMass, secondMass, 1] i := by
  fin_cases i <;> norm_num [firstMass, secondMass]
lemma Z_pos : 0 < Numerics.Z := by norm_num [Numerics.Z]
lemma cert_mu : cert.μ = muOf ![firstMass, secondMass, 1] := by
  simp only [Cert.μ, cert, muOf, Matrix.cons_val]
  --> ⊢ (Numerics.mu 0 / Numerics.Z, Numerics.mu 1 / Numerics.Z, Numerics.mu 2 / Numerics.Z) = (1 / (2 * firstMass), 1 / (2 * secondMass), 1 / (2 * 1))
  norm_num [firstMass, secondMass, Numerics.mu, Numerics.Z]

lemma cert_MM : Numerics.MM = MM Numerics.L := by
  funext a d I i
  --> a d I i : ℕ  ⊢ Numerics.MM a d I i = MM Numerics.L a d I i
  simp only [Numerics.MM, Numerics.xc, MM, sh, rise, xc, Nat.cast_ofNat, Nat.cast_zero, Nat.cast_one]
lemma cert_U : Numerics.U3 = cert.U := by
  funext I J K a b c d e f
  --> I J K a b c d e f : ℕ  ⊢ Numerics.U3 I J K a b c d e f = cert.U I J K a b c d e f
  simp only [Numerics.U3, Numerics.U2, Numerics.U1, cert_MM]; /-> ⊢ ∑ x ∈ range (Numerics.phiSize 2), MM Numerics.L c f K x * ∑ x_1 ∈ range (Numerics.phiSize 1), MM Numerics.L b e J x_1 * ∑ x_2 ∈ range (Numerics.phiSize 0), MM Numerics.L a d I x_2 * Numerics.phi x_2 x_1 x = cert.U I J K a b c d e f -/ rfl
lemma cert_opQ (p I J K) : Numerics.opQ p I J K = opQ cert.mu cert.nu cert.Z cert.β (cert.U I J K) p := by
  simp only [Numerics.opQ, cert_U, Nat.cast_ofNat]; rfl
lemma cert_w : Numerics.weight = cert.w := by
  funext p d I
  --> p d I : ℕ  ⊢ Numerics.weight p d I = cert.w p d I
  simp only [Numerics.weight, Numerics.rho, Numerics.tau, Nat.cast_zero]; /-> ⊢ (if p = d then if 2 ≤ I ∧ I - 2 < Numerics.weightSize d then Numerics.item (6 + d) (I - 2) else 0 else if 5 ≤ I ∧ I - 5 < Numerics.weightSize d then Numerics.item (3 + d) (I - 5) else 0) = cert.w p d I -/ rfl
lemma cert_poly (p I J K) : Numerics.poly p K J I = cert.poly p I J K := by
  simp only [Numerics.poly, Numerics.product, cert_opQ, cert_w, Nat.cast_zero, Nat.cast_one, Cert.poly, sh, mul3, conv,
    zero_le, true_and, Nat.sub_zero]; rfl
lemma cert_B : Numerics.bernstein = cert.B := by
  funext d c m i
  --> d c m i : ℕ  ⊢ Numerics.bernstein d c m i = cert.B d c m i
  simp only [Numerics.bernstein, Numerics.binomial, Nat.cast_zero]; /-> ⊢ (∑ l ∈ range (i + 1), if l ≤ m ∧ m - l < Numerics.size d - i then Numerics.cut d (c + 1) ^ l * Numerics.cut d c ^ (i - l) * ↑(i.choose l) * ↑((Numerics.size d - 1 - i).choose (m - l)) else 0) = cert.B d c m i -/ rfl

lemma cert_valid (h : Facts) : cert.Valid := by
  obtain ⟨h0, h1, h2, h3, h4, -⟩ := h
  --> h0 : 0 < Numerics.spare (Numerics.mu 2) (Numerics.nu 0 0) (Numerics.nu 1 0) ∧ 0 < Numerics.spare (Numerics.mu 1) (Numerics.nu 0 1) (Numerics.nu 2 0) ∧ 0 < Numerics.spare (Numerics.mu 0) (Numerics.nu 1 1) (Numerics.nu 2 1)
  --> h1 : 0 < Numerics.L ∧ ∀ d < 3, Numerics.cut d 0 = 0 ∧ Numerics.cut d Numerics.cells = 1 ∧ 0 < Numerics.item 2 d ∧ Numerics.item 2 d < Numerics.item 2 (3 + d)
  --> h2 : ∀ d < 3, ∀ I < Numerics.weightSize d + 2, Numerics.item 2 d * ↑I * Numerics.tau d 0 I = Numerics.L * Numerics.L * (Numerics.item 2 d * Numerics.rho d 1 I - Numerics.item 2 (3 + d) * Numerics.rho d 2 I)
  --> h3 : ∀ p < 4, ∀ d < 3, ∀ c < Numerics.cells, ∀ m < Numerics.size d, 0 ≤ ∑ i ∈ range (Numerics.size d), Numerics.bernstein d c m i * Numerics.weight p d i
  --> h4 : ∀ p < 5, ∀ i < Numerics.size 0, ∀ a < Numerics.cells, Numerics.negatives p i a = 0
  simp only [Nat.cast_zero, Nat.cast_one, cert_B, cert_w, Numerics.rho, Numerics.tau] at h1 h2 h3
  --> h2 : ∀ d < 3, ∀ I < Numerics.weightSize d + 2, (Numerics.item 2 d * ↑I * if 0 ≤ I ∧ I - 0 < Numerics.weightSize d then Numerics.item (6 + d) (I - 0) else 0) = Numerics.L * Numerics.L * ((Numerics.item 2 d * if 1 ≤ I ∧ I - 1 < Numerics.weightSize d then Numerics.item (3 + d) (I - 1) else 0) - Numerics.item 2 (3 + d) * if 2 ≤ I ∧ I - 2 < Numerics.weightSize d then Numerics.item (3 + d) (I - 2) else 0)
  --> h3 : ∀ p < 4, ∀ d < 3, ∀ c < Numerics.cells, ∀ m < Numerics.size d, 0 ≤ ∑ x ∈ range (Numerics.size d), cert.B d c m x * cert.w p d x
  refine ⟨h1.1, Z_pos, h0, h1.2, h2, h3, fun p hp i hi a ha j hj b hb k hk c hc => ?_⟩
  --> p : ℕ;  hp : p < 5;  i : ℕ;  hi : i < cert.N 0;  a : ℕ;  ha : a < cert.M 0;  j : ℕ;  hj : j < cert.N 1
  --> b : ℕ;  hb : b < cert.M 1;  k : ℕ;  hk : k < cert.N 2;  c : ℕ;  hc : c < cert.M 2
  --> ⊢ 0 ≤ tr cert.N (cert.poly p) (cert.B 0 a i) (cert.B 1 b j) (cert.B 2 c k)
  have := h4 p hp i hi a ha
  --> this : Numerics.negatives p i a = 0
  simp only [Numerics.negatives, sum_eq_zero_iff, mem_range, cert_B, cert_poly, Nat.cast_zero, ite_eq_left_iff, one_ne_zero, imp_false, not_not] at this
  --> this : ∀ i_1 < Numerics.size 1, ∀ i_2 < Numerics.cells, ∀ i_3 < Numerics.size 2, ∀ i_4 < Numerics.cells, 0 ≤ ∑ x ∈ range (Numerics.size 2), cert.B 2 i_4 i_3 x * ∑ x_1 ∈ range (Numerics.size 1), cert.B 1 i_2 i_1 x_1 * ∑ x_2 ∈ range (Numerics.size 0), cert.B 0 a i x_2 * cert.poly p x_2 x_1 x
  exact this j hj b hb k hk c hc

end TB
end

/-! ## A function on the octant gives an upper bound -/
noncomputable section
namespace TB
open Set Filter Topology
open scoped RealInnerProductSpace

lemma peri_ae : ∀ᵐ p, peri (emb p) ∈ O := by
  obtain ⟨c, -, h⟩ := peri_lintegral
  --> c : NNReal
  --> h : ∀ (F : P → ENNReal), Measurable F → ∫⁻ (p : Space × Space), F (peri (emb p)) = ↑c * ∫⁻ (q : P) in O, ENNReal.ofReal (wt q) * F q
  have m : Measurable (Oᶜ.indicator fun _ : P => (1 : ENNReal)) := measurable_const.indicator O_meas.compl
  --> m : Measurable (Oᶜ.indicator fun x => 1)
  have := h _ m
  --> this : ∫⁻ (p : Space × Space), Oᶜ.indicator (fun x => 1) (peri (emb p)) = ↑c * ∫⁻ (q : P) in O, ENNReal.ofReal (wt q) * Oᶜ.indicator (fun x => 1) q
  rw [setLIntegral_congr_fun O_meas (g := fun _ => 0) (fun q hq => by simp [hq]), lintegral_zero, mul_zero,
    lintegral_eq_zero_iff (f := fun p => Oᶜ.indicator (fun _ : P => (1 : ENNReal)) (peri (emb p))) (m.comp (by fun_prop))] at this
  --> this : (fun p => Oᶜ.indicator (fun x => 1) (peri (emb p))) =ᵐ[volume] 0
  filter_upwards [this] with p hp
  --> p : Space × Space;  hp : Oᶜ.indicator (fun x => 1) (peri (emb p)) = 0 p
  simpa using hp

lemma wide_bump {ε : ℝ} (hε : 0 < ε) : ∃ g : Space → ℝ, ContDiff ℝ (⊤ : ℕ∞) g ∧ HasCompactSupport g ∧ 0 < ∫ c, g c ^ 2 ∧
    ∫ c, ‖fderiv ℝ g c‖ ^ 2 ≤ ε * ∫ c, g c ^ 2 := by
  let b : ContDiffBump (0 : Space) := default
  have p : 0 < ∫ c, b c ^ 2 := (b.continuous.fun_pow 2).integral_pos_of_hasCompactSupport_nonneg_nonzero (x := 0)
    (b.hasCompactSupport.mono (by simp)) (fun _ => sq_nonneg _)
    (by simp [b.one_of_mem_closedBall (Metric.mem_closedBall_self b.rIn_pos.le)])
  have : Tendsto (fun t : ℝ => t ^ 2 * ∫ c, ‖fderiv ℝ b c‖ ^ 2) (𝓝[>] 0) (𝓝 0) :=
    (Continuous.tendsto' (by fun_prop) _ _ (by simp)).mono_left nhdsWithin_le_nhds
  obtain ⟨t, h, t0 : 0 < t⟩ := ((this.eventually (gt_mem_nhds (mul_pos hε p))).and self_mem_nhdsWithin).exists
  --> t : ℝ;  h : t ^ 2 * ∫ (c : Space), ‖fderiv ℝ (↑b) c‖ ^ 2 < ε * ∫ (c : Space), ↑b c ^ 2;  t0 : 0 < t
  refine ⟨fun c => b (t • c), b.contDiff.comp (by fun_prop), b.hasCompactSupport.comp_smul t0.ne', ?_⟩
  --> ⊢ 0 < ∫ (c : Space), (fun c => ↑b (t • c)) c ^ 2 ∧ ∫ (c : Space), ‖fderiv ℝ (fun c => ↑b (t • c)) c‖ ^ 2 ≤ ε * ∫ (c : Space), (fun c => ↑b (t • c)) c ^ 2
  simp only [fderiv_comp_smul, norm_smul, mul_pow, integral_const_mul]
  --> ⊢ 0 < ∫ (c : Space), ↑b (t • c) ^ 2 ∧ ‖t‖ ^ 2 * ∫ (a : Space), ‖fderiv ℝ (↑b) (t • a)‖ ^ 2 ≤ ε * ∫ (c : Space), ↑b (t • c) ^ 2
  rw [Measure.integral_comp_smul volume (fun c => b c ^ 2), Measure.integral_comp_smul volume (fun c => ‖fderiv ℝ b c‖ ^ 2)]
  --> ⊢ 0 < |(t ^ Module.finrank ℝ Space)⁻¹| • ∫ (x : Space), ↑b x ^ 2 ∧ ‖t‖ ^ 2 * |(t ^ Module.finrank ℝ Space)⁻¹| • ∫ (x : Space), ‖fderiv ℝ (↑b) x‖ ^ 2 ≤ ε * |(t ^ Module.finrank ℝ Space)⁻¹| • ∫ (x : Space), ↑b x ^ 2
  have : 0 < |(t ^ Module.finrank ℝ Space)⁻¹| := by positivity
  simp only [smul_eq_mul, Real.norm_eq_abs, sq_abs]
  --> ⊢ 0 < |(t ^ Module.finrank ℝ Space)⁻¹| * ∫ (x : Space), ↑b x ^ 2 ∧ t ^ 2 * (|(t ^ Module.finrank ℝ Space)⁻¹| * …) ≤ ε * (|(t ^ Module.finrank ℝ Space)⁻¹| * ∫ (x : Space), ↑b x ^ 2)
  exact ⟨mul_pos this p, by nlinarith⟩

lemma lift {m : Fin 3 → ℝ} (hm : ∀ i, 0 < m i) {E : ℝ} (H : EnergyAtLeast 3 m ![1, 1, -1] E) {u : Fn} (hu : Adm (muOf m) u)
    (sm' : ContDiff ℝ (⊤ : ℕ∞) fun x => u.v (peri x)) {R : ℝ} (su : ∀ x, u.v (peri x) ≠ 0 → sm (peri x) ≤ R) : 0 ≤ Q (muOf m) E u := by
  obtain ⟨M, hM⟩ : ∃ M, M = m 0 + m 1 + m 2 := ⟨_, rfl⟩
  have m0 := hm 0; have m1 := hm 1; have m2 := hm 2
  --> m0 : 0 < m 0;  m1 : 0 < m 1;  m2 : 0 < m 2
  have M0 : 0 < M := by linarith
  obtain ⟨S, hS⟩ : ∃ S, S = shear (m 0 / M) (m 1 / M) := ⟨_, rfl⟩
  have ps (p) : peri (S p) = peri (emb p.1) := by simp only [hS, peri, shear_apply, add_sub_add_right_eq_sub]
  have com (x) : (S.symm x).2 = (m 0 / M) • x 0 + (m 1 / M) • x 1 + (1 - m 0 / M - m 1 / M) • x 2 := hS ▸ rfl
  obtain ⟨c, c0, -, hc⟩ := haar_lin (((volume : Measure Space).prod (volume : Measure Space)).prod (volume : Measure Space)) volume S
  --> c : NNReal;  c0 : 0 < c
  --> hc : ∀ (f : Conf → ℝ), (Integrable f volume ↔ Integrable (fun x => f (S x)) ((volume.prod volume).prod volume)) ∧ ∫ (x : Conf), f x = ↑c * ∫ (x : (Space × Space) × Space), f (S x) ∂(volume.prod volume).prod volume
  obtain ⟨d, d0, hd⟩ := peri_integral
  --> d : ℝ;  d0 : 0 < d
  --> hd : ∀ (H : Space × Space → ℝ) (F : P → ℝ), Measurable F → (∀ (p : Space × Space), peri (emb p) ∈ O → wt (peri (emb p)) * H p = F (peri (emb p))) → (Integrable H volume ↔ IntegrableOn F O volume) ∧ ∫ (p : Space × Space), H p = d * ∫ (q : P) in O, F q
  have bN := Bd.wt.mul (u.b0.pow 2)
  --> bN : Bd fun q => wt q * u.v q ^ 2
  obtain ⟨N, hN⟩ : ∃ N, HI (fun q => wt q * u.v q ^ 2) N := ⟨_, .of (bN.int (hu.1.mono fun q _ h => by simp [h]))⟩
  have N0 : 0 ≤ N := hN.2 ▸ setIntegral_nonneg O_meas fun q hq => mul_nonneg (wt_pos hq).le (sq_nonneg _)
  have h1 := (hu.hi E).add (hN.mul E)
  --> h1 : HI (fun q => TT (muOf m) u u q + vw E q * u.v q ^ 2 + E * (wt q * u.v q ^ 2)) (Q (muOf m) E u + E * N)
  obtain ⟨F, hF⟩ : ∃ F, F = fun q => TT (muOf m) u u q + vw E q * u.v q ^ 2 + E * (wt q * u.v q ^ 2) := ⟨_, rfl⟩
  rw [← hF] at h1
  --> h1 : HI F (Q (muOf m) E u + E * N)
  obtain ⟨i1, e1⟩ := hd (fun p => F (peri (emb p)) / wt (peri (emb p))) F
    (hF ▸ ((hu.2.add ((Bd.vw E).mul (u.b0.pow 2))).add ((Bd.const E).mul bN)).1) fun p hp => mul_div_cancel₀ _ (wt_pos hp).ne'
  --> i1 : Integrable (fun p => F (peri (emb p)) / wt (peri (emb p))) volume ↔ IntegrableOn F O volume
  --> e1 : ∫ (p : Space × Space), F (peri (emb p)) / wt (peri (emb p)) = d * ∫ (q : P) in O, F q
  obtain ⟨i2, e2⟩ := hd (fun p => u.v (peri (emb p)) ^ 2) _ bN.1 fun p hp => rfl
  --> i2 : Integrable (fun p => u.v (peri (emb p)) ^ 2) volume ↔ IntegrableOn (fun q => wt q * u.v q ^ 2) O volume
  --> e2 : ∫ (p : Space × Space), u.v (peri (emb p)) ^ 2 = d * ∫ (q : P) in O, wt q * u.v q ^ 2
  replace i1 := i1.2 h1.1; replace i2 := i2.2 hN.1
  --> i1 : Integrable (fun p => F (peri (emb p)) / wt (peri (emb p))) volume
  --> i2 : Integrable (fun p => u.v (peri (emb p)) ^ 2) volume
  rw [h1.2] at e1; rw [hN.2] at e2
  --> e1 : ∫ (p : Space × Space), F (peri (emb p)) / wt (peri (emb p)) = d * (Q (muOf m) E u + E * N)
  --> e2 : ∫ (p : Space × Space), u.v (peri (emb p)) ^ 2 = d * N
  rw [← Measure.volume_eq_prod Space Space] at hc
  --> hc : ∀ (f : Conf → ℝ), (Integrable f volume ↔ Integrable (fun x => f (S x)) (volume.prod volume)) ∧ ∫ (x : Conf), f x = ↑c * ∫ (x : (Space × Space) × Space), f (S x) ∂volume.prod volume
  refine nonneg_of_small (B := N / (2 * M)) fun ε hε => ?_
  --> ε : ℝ;  hε : 0 < ε  ⊢ 0 ≤ Q (muOf m) E u + ε * (N / (2 * M))
  obtain ⟨g, sg, cg, g0, g1⟩ := wide_bump hε
  --> g : Space → ℝ;  sg : ContDiff ℝ (↑⊤) g;  cg : HasCompactSupport g;  g0 : 0 < ∫ (c : Space), g c ^ 2
  --> g1 : ∫ (c : Space), ‖fderiv ℝ g c‖ ^ 2 ≤ ε * ∫ (c : Space), g c ^ 2
  have j1 : Integrable fun c => g c ^ 2 := (sg.continuous.fun_pow 2).integrable_of_hasCompactSupport (cg.mono (by simp))
  have j2 : Integrable fun c => ‖fderiv ℝ g c‖ ^ 2 := ((sg.continuous_fderiv (by simp)).norm.fun_pow 2).integrable_of_hasCompactSupport
    ((cg.fderiv ℝ).mono (by simp))
  have key := H (fun x => u.v (peri x) * g (S.symm x).2) (sm'.mul (sg.comp S.symm.toContinuousLinearEquiv.contDiff.snd))
    (.intro (((isCompact_closedBall (0 : Space × Space) (2 * R)).prod cg).image S.toContinuousLinearEquiv.continuous) fun x hx => by
      --> x : Fin 3 → Space;  hx : x ∉ ⇑S.toContinuousLinearEquiv '' Metric.closedBall 0 (2 * R) ×ˢ tsupport g
      --> ⊢ u.v (peri x) * g (S.symm x).2 = 0
      by_contra h
      --> h : ¬u.v (peri x) * g (S.symm x).2 = 0  ⊢ False
      refine hx ⟨S.symm x, ⟨?_, subset_tsupport _ (right_ne_zero_of_mul h)⟩, S.apply_symm_apply x⟩
      --> ⊢ (S.symm x).1 ∈ Metric.closedBall 0 (2 * R)
      have := su x (left_ne_zero_of_mul h)
      --> this : sm (peri x) ≤ R
      rw [show (S.symm x).1 = (x 0 - x 2, x 1 - x 2) from hS ▸ rfl]
      --> ⊢ (x 0 - x 2, x 1 - x 2) ∈ Metric.closedBall 0 (2 * R)
      simp only [sm, peri, pr] at this
      --> this : (‖x 0 - x 1‖ + ‖x 0 - x 2‖ - ‖x 1 - x 2‖) / 2 + (‖x 0 - x 1‖ + ‖x 1 - x 2‖ - ‖x 0 - x 2‖) / 2 + (‖x 0 - x 2‖ + ‖x 1 - x 2‖ - ‖x 0 - x 1‖) / 2 ≤ R
      simp only [mem_closedBall_zero_iff, Prod.norm_mk, max_le_iff]
      --> ⊢ ‖x 0 - x 2‖ ≤ 2 * R ∧ ‖x 1 - x 2‖ ≤ 2 * R
      constructor <;> linarith [norm_nonneg (x 0 - x 1), norm_nonneg (x 0 - x 2), norm_nonneg (x 1 - x 2)])
  --> key : E * ∫ (x : Fin 3 → Space), (u.v (peri x) * g (S.symm x).2) ^ 2 ≤ ∫ (x : Fin 3 → Space), kinetic m (fun x => u.v (peri x) * g (S.symm x).2) x + potential ![1, 1, -1] x * (u.v (peri x) * g (S.symm x).2) ^ 2
  have pt (x) (hx : peri x ∈ O) : kinetic m (fun x => u.v (peri x) * g (S.symm x).2) x + potential ![1, 1, -1] x * (u.v (peri x) * g (S.symm x).2) ^ 2
      = F (peri x) / wt (peri x) * g (S.symm x).2 ^ 2 + u.v (peri x) ^ 2 * (‖fderiv ℝ g (S.symm x).2‖ ^ 2 / (2 * M)) := by
    obtain ⟨L, p0, p1, dL, eL, eT⟩ := peri_deriv m hx (u.d _ hx)
    --> L : Conf →L[ℝ] ℝ;  p0 p1 : Space;  dL : HasFDerivAt (fun x => u.v (peri x)) L x
    --> eL : ∀ (v : Conf), L v = ⟪p0, v 0⟫ + ⟪p1, v 1⟫ + ⟪-(p0 + p1), v 2⟫
    --> eT : wt (peri x) * (⟪p0, p0⟫ / (2 * m 0) + ⟪p1, p1⟫ / (2 * m 1) + ⟪-(p0 + p1), -(p0 + p1)⟫ / (2 * m 2)) = T (muOf m) (peri x) (u.x (peri x) / (peri x).1) (u.y (peri x) / (peri x).2.1) (u.z (peri x) / (peri x).2.2) (u.x (peri x) / (peri x).1) (u.y (peri x) / (peri x).2.1) (u.z (peri x) / (peri x).2.2)
    have dS : HasFDerivAt (fun x => (S.symm x).2) _ x := S.symm.toContinuousLinearEquiv.hasFDerivAt.snd
    --> dS : HasFDerivAt (fun x => (S.symm x).2) (ContinuousLinearMap.snd ℝ (Space × Space) Space ∘SL ↑S.symm.toContinuousLinearEquiv) x
    have dg : HasFDerivAt (fun x => g (S.symm x).2) _ x := (sg.differentiable (by simp) _).hasFDerivAt.comp x dS
    --> dg : HasFDerivAt (fun x => g (S.symm x).2) (fderiv ℝ g (S.symm x).2 ∘SL ContinuousLinearMap.snd ℝ (Space × Space) Space ∘SL ↑S.symm.toContinuousLinearEquiv) x
    obtain ⟨G, hG⟩ := (InnerProductSpace.toDual ℝ Space).surjective (fderiv ℝ g (S.symm x).2)
    --> G : Space;  hG : (InnerProductSpace.toDual ℝ Space) G = fderiv ℝ g (S.symm x).2
    rw [← hG] at dg ⊢
    --> dg : HasFDerivAt (fun x => g (S.symm x).2) ((InnerProductSpace.toDual ℝ Space) G ∘SL …) x
    --> ⊢ … = … + u.v (peri x) ^ 2 * (‖(InnerProductSpace.toDual ℝ Space) G‖ ^ 2 / (2 * M))
    rw [kinetic_of m (dL.fun_mul dg) (g (S.symm x).2 • p0 + (u.v (peri x) * (m 0 / M)) • G) (g (S.symm x).2 • p1 + (u.v (peri x) * (m 1 / M)) • G)
      (g (S.symm x).2 • -(p0 + p1) + (u.v (peri x) * (1 - m 0 / M - m 1 / M)) • G) fun v => by
        --> v : Conf
        --> ⊢ (u.v (peri x) • … ∘SL ContinuousLinearMap.snd ℝ (Space × Space) Space ∘SL ↑S.symm.toContinuousLinearEquiv + g (S.symm x).2 • L) v = ⟪g (S.symm x).2 • p0 + (u.v (peri x) * (m 0 / M)) • G, v 0⟫ + ⟪g (S.symm x).2 • p1 + (u.v (peri x) * (m 1 / M)) • G, v 1⟫ + ⟪g (S.symm x).2 • -(p0 + p1) + (u.v (peri x) * (1 - m 0 / M - m 1 / M)) • G, v 2⟫
        simp [eL, com v, inner_add_left, inner_smul_left, inner_add_right, inner_smul_right]; ring, pot_peri E hx, hF, LinearIsometryEquiv.norm_map, ← real_inner_self_eq_norm_sq]
    simp only [TT, ← eT, inner_neg_left, inner_neg_right, inner_add_left, inner_add_right, real_inner_smul_left, real_inner_smul_right, hM]
    have := wt_pos hx; field_simp; /-> this : 0 < wt (peri x)  ⊢ (long) -/ ring
  rw [(hc _).2, (hc _).2] at key
  --> key : E * (↑c * ∫ (x : (Space × Space) × Space), (u.v (peri (S x)) * g (S.symm (S x)).2) ^ 2 ∂volume.prod volume) ≤ ↑c * ∫ (x : (Space × Space) × Space), kinetic m … (S x) + potential ![1, 1, -1] (S x) * (u.v (peri (S x)) * g (S.symm (S x)).2) ^ 2 ∂volume.prod volume
  have ae := ((Measure.quasiMeasurePreserving_fst (ν := (volume : Measure Space))).ae peri_ae).mono fun p hp => pt (S p) (by rw [ps]; /-> p : (Space × Space) × Space;  hp : peri (emb p.1) ∈ O  ⊢ peri (emb p.1) ∈ O -/ exact hp)
  --> ae : ∀ᵐ (x : (Space × Space) × Space) ∂volume.prod volume, kinetic m (fun x => u.v (peri x) * g (S.symm x).2) (S x) + potential ![1, 1, -1] (S x) * (u.v (peri (S x)) * g (S.symm (S x)).2) ^ 2 = F (peri (S x)) / wt (peri (S x)) * g (S.symm (S x)).2 ^ 2 + u.v (peri (S x)) ^ 2 * (‖fderiv ℝ g (S.symm (S x)).2‖ ^ 2 / (2 * M))
  rw [integral_congr_ae ae] at key
  --> key : … ≤ ↑c * ∫ (a : (Space × Space) × Space), F (peri (S a)) / wt (peri (S a)) * g (S.symm (S a)).2 ^ 2 + u.v (peri (S a)) ^ 2 * (‖fderiv ℝ g (S.symm (S a)).2‖ ^ 2 / (2 * M)) ∂volume.prod volume
  simp only [ps, S.symm_apply_apply, mul_pow] at key
  --> key : E * (↑c * ∫ (x : (Space × Space) × Space), u.v (peri (emb x.1)) ^ 2 * g x.2 ^ 2 ∂volume.prod volume) ≤ ↑c * ∫ (a : (Space × Space) × Space), F (peri (emb a.1)) / wt (peri (emb a.1)) * g a.2 ^ 2 + u.v (peri (emb a.1)) ^ 2 * (‖fderiv ℝ g a.2‖ ^ 2 / (2 * M)) ∂volume.prod volume
  rw [integral_add (i1.mul_prod j1) (i2.mul_prod (j2.div_const _)), integral_prod_mul (fun p => u.v (peri (emb p)) ^ 2) (fun c => g c ^ 2),
    integral_prod_mul (fun p => F (peri (emb p)) / wt (peri (emb p))) (fun c => g c ^ 2),
    integral_prod_mul (fun p => u.v (peri (emb p)) ^ 2) (fun c => ‖fderiv ℝ g c‖ ^ 2 / (2 * M)), e1, e2, integral_div] at key
  --> key : E * (↑c * (d * N * ∫ (y : Space), g y ^ 2 ∂volume)) ≤ ↑c * (d * (Q (muOf m) E u + E * N) * ∫ (y : Space), g y ^ 2 ∂volume + d * N * ((∫ (a : Space), ‖fderiv ℝ g a‖ ^ 2 ∂volume) / (2 * M)))
  replace key := le_of_mul_le_mul_left ((mul_left_comm ..).trans_le key) (NNReal.coe_pos.2 c0)
  --> key : E * (d * N * ∫ (y : Space), g y ^ 2 ∂volume) ≤ d * (Q (muOf m) E u + E * N) * ∫ (y : Space), g y ^ 2 ∂volume + d * N * ((∫ (a : Space), ‖fderiv ℝ g a‖ ^ 2 ∂volume) / (2 * M))
  grw [g1] at key
  --> key : … ≤ … + d * N * ((ε * ∫ (c : Space), g c ^ 2) / (2 * M))
  refine nonneg_of_mul_nonneg_right ((sub_nonneg.2 key).trans_eq (by ring)) (mul_pos d0 g0)

lemma cutoff : ∃ (χ χ' : ℝ → ℝ) (C : ℝ), ContDiff ℝ (⊤ : ℕ∞) χ ∧ Continuous χ' ∧ (∀ t, HasDerivAt χ (χ' t) t) ∧
    (∀ t < 1, χ t = 0 ∧ χ' t = 0) ∧ (∀ t > 2, χ t = 1 ∧ χ' t = 0) ∧ ∀ t, χ t ^ 2 ≤ 1 ∧ (t * χ' t) ^ 2 ≤ C := by
  let χ (t : ℝ) := Real.smoothTransition (t - 1)
  have s : ContDiff ℝ (⊤ : ℕ∞) χ := Real.smoothTransition.contDiff.comp (by fun_prop)
  have c := s.continuous_deriv (by simp)
  --> c : Continuous (deriv χ)
  have a (t) (h : t < 1) : χ t = 0 := Real.smoothTransition.zero_of_nonpos (by linarith)
  have b (t) (h : t > 2) : χ t = 1 := Real.smoothTransition.one_of_one_le (by linarith)
  have a' (t) (h : t < 1) : deriv χ t = 0 := (EventuallyEq.deriv_eq ((gt_mem_nhds h).mono a)).trans (deriv_const _ _)
  have b' (t) (h : t > 2) : deriv χ t = 0 := (EventuallyEq.deriv_eq ((lt_mem_nhds h).mono b)).trans (deriv_const _ _)
  obtain ⟨C, hC⟩ := (show Continuous fun t => (t * deriv χ t) ^ 2 from (continuous_id.mul c).pow 2).bounded_above_of_compact_support
    (.intro (isCompact_Icc (a := 1) (b := 2)) fun t h => by
      --> t : ℝ;  h : t ∉ Icc 1 2  ⊢ (t * deriv χ t) ^ 2 = 0
      rw [mem_Icc, not_and_or, not_le, not_le] at h
      --> h : t < 1 ∨ 2 < t
      rcases h with h | h; simp [a' t h]; /-> h : 2 < t -/ simp [b' t h])
  --> C : ℝ;  hC : ∀ (x : ℝ), ‖(x * deriv χ x) ^ 2‖ ≤ C
  exact ⟨χ, deriv χ, C, s, c, fun t => (s.differentiable (by simp) t).hasDerivAt, fun t h => ⟨a t h, a' t h⟩, fun t h => ⟨b t h, b' t h⟩,
    fun t => ⟨pow_le_one₀ (Real.smoothTransition.nonneg _) (Real.smoothTransition.le_one _), (le_abs_self _).trans (hC t)⟩⟩

lemma peri_smooth {x : Conf} (h : wt (peri x) ≠ 0) : ContDiffAt ℝ (⊤ : ℕ∞) peri x := by
  obtain ⟨a, b, c⟩ := dists x
  --> a : ‖x 0 - x 1‖ = (peri x).1 + (peri x).2.1;  b : ‖x 0 - x 2‖ = (peri x).1 + (peri x).2.2
  --> c : ‖x 1 - x 2‖ = (peri x).2.1 + (peri x).2.2
  simp only [wt, ← a, ← b, ← c, mul_ne_zero_iff, norm_ne_zero_iff] at h
  --> h : (x 0 - x 1 ≠ 0 ∧ x 0 - x 2 ≠ 0) ∧ x 1 - x 2 ≠ 0
  have n (i j) (h : x i - x j ≠ 0) : ContDiffAt ℝ (⊤ : ℕ∞) (fun x : Conf => ‖x i - x j‖) x := ContDiffAt.norm ℝ (by fun_prop) h
  have a := n _ _ h.1.1; have b := n _ _ h.1.2; have c := n _ _ h.2
  --> a : ContDiffAt ℝ (↑⊤) (fun x => ‖x 0 - x 1‖) x;  b : ContDiffAt ℝ (↑⊤) (fun x => ‖x 0 - x 2‖) x
  --> c : ContDiffAt ℝ (↑⊤) (fun x => ‖x 1 - x 2‖) x
  exact (((a.add b).sub c).div_const 2).prodMk ((((a.add c).sub b).div_const 2).prodMk (((b.add c).sub a).div_const 2))

/-- `ψ` need only be smooth where `κ` is positive. -/
theorem upper {m : Fin 3 → ℝ} (hm : ∀ i, 0 < m i) {E : ℝ} (H : EnergyAtLeast 3 m ![1, 1, -1] E) {ψ : Fn} (hψ : Adm (muOf m) ψ)
    (κ : Fn) (sκ : ContDiff ℝ (⊤ : ℕ∞) κ.v) (R : ℝ)
    (h1 : ∀ x, 0 < κ.v (peri x) → wt (peri x) ≠ 0 ∧ ContDiffAt ℝ (⊤ : ℕ∞) ψ.v (peri x) ∧ sm (peri x) ≤ R)
    (h2 : ∀ q ∈ O, κ.v q ≤ 0 → ψ.v q = 0) {D : P → ℝ} (iD : IntegrableOn D O)
    (h3 : ∀ q ∈ O, 0 < κ.v q → ψ.v q ^ 2 * TT (muOf m) κ κ q ≤ κ.v q ^ 2 * D q) : 0 ≤ Q (muOf m) E ψ := by
  obtain ⟨χ, χ', C, s, c, d, lo, hi, bd⟩ := cutoff
  --> χ χ' : ℝ → ℝ;  C : ℝ;  s : ContDiff ℝ (↑⊤) χ;  c : Continuous χ'
  --> d : ∀ (t : ℝ), HasDerivAt χ (χ' t) t;  lo : ∀ t < 1, χ t = 0 ∧ χ' t = 0
  --> hi : ∀ t > 2, χ t = 1 ∧ χ' t = 0;  bd : ∀ (t : ℝ), χ t ^ 2 ≤ 1 ∧ (t * χ' t) ^ 2 ≤ C
  have c0 := s.continuous
  --> c0 : Continuous χ
  have C0 : 0 ≤ C := (sq_nonneg _).trans (bd 0).2
  have tn (f : Fn) {q} (hq : q ∈ O) : 0 ≤ TT (muOf m) f f q := T_nonneg (muOf_pos hm) hq ..
  let u (n : ℕ) : Fn := ψ * (Fn.C n * κ).comp χ χ' (Bd.comp (Fn.b0 _) c0) (Bd.comp (Fn.b0 _) c) fun _ _ => d _
  have uv (n q) : (u n).v q = ψ.v q * χ (n * κ.v q) := rfl
  have neg (n : ℕ) {q} (h : κ.v q ≤ 0) := lo (n * κ.v q) ((mul_nonpos_of_nonneg_of_nonpos n.cast_nonneg h).trans_lt one_pos)
  --> neg : ∀ (n : ℕ) {q : P}, κ.v q ≤ 0 → χ (↑n * κ.v q) = 0 ∧ χ' (↑n * κ.v q) = 0
  have tu (n : ℕ) (q) (hq : q ∈ O) : |TT (muOf m) (u n) (u n) q| ≤
      2 * TT (muOf m) ψ ψ q + 2 * (n * χ' (n * κ.v q)) ^ 2 * (ψ.v q ^ 2 * TT (muOf m) κ κ q) := by
    have a := tn (.C (χ (n * κ.v q)) * ψ - .C (n * χ' (n * κ.v q) * ψ.v q) * κ) hq
    --> a : 0 ≤ TT (muOf m) (Fn.C (χ (↑n * κ.v q)) * ψ - Fn.C (↑n * χ' (↑n * κ.v q) * ψ.v q) * κ) (Fn.C (χ (↑n * κ.v q)) * ψ - Fn.C (↑n * χ' (↑n * κ.v q) * ψ.v q) * κ) q
    have b := mul_le_mul_of_nonneg_right (bd (n * κ.v q)).1 (tn ψ hq)
    --> b : χ (↑n * κ.v q) ^ 2 * TT (muOf m) ψ ψ q ≤ 1 * TT (muOf m) ψ ψ q
    have : TT (muOf m) (u n) (u n) q + TT (muOf m) (.C (χ (n * κ.v q)) * ψ - .C (n * χ' (n * κ.v q) * ψ.v q) * κ) (.C (χ (n * κ.v q)) * ψ - .C (n * χ' (n * κ.v q) * ψ.v q) * κ) q
        = 2 * χ (n * κ.v q) ^ 2 * TT (muOf m) ψ ψ q + 2 * (n * χ' (n * κ.v q)) ^ 2 * (ψ.v q ^ 2 * TT (muOf m) κ κ q) := by
      fn_simp [u, TT, T]; ring
    rw [abs_of_nonneg (tn _ hq)]; /-> ⊢ TT (muOf m) (u n) (u n) q ≤ … -/ linarith
  have bκ : Bd (TT (muOf m) κ κ) := by
    have := sκ.continuous_fderiv (by simp)
    --> this : Continuous (fderiv ℝ κ.v)
    refine Bd.congr (g := fun q => T (muOf m) q (fderiv ℝ κ.v q (1, 0, 0)) (fderiv ℝ κ.v q (0, 1, 0)) (fderiv ℝ κ.v q (0, 0, 1))
      (fderiv ℝ κ.v q (1, 0, 0)) (fderiv ℝ κ.v q (0, 1, 0)) (fderiv ℝ κ.v q (0, 0, 1))) (.cont ?_) (TT_meas ..) fun q hq => ?_
    --> ⊢ Continuous fun q => T (muOf m) q ((fderiv ℝ κ.v q) (1, 0, 0)) ((fderiv ℝ κ.v q) (0, 1, 0)) ((fderiv ℝ κ.v q) (0, 0, 1)) ((fderiv ℝ κ.v q) (1, 0, 0)) ((fderiv ℝ κ.v q) (0, 1, 0)) ((fderiv ℝ κ.v q) (0, 0, 1))
    · generalize fderiv ℝ κ.v = D at this; unfold T; /-> iD : IntegrableOn D✝ O volume;  h3 : ∀ q ∈ O, 0 < κ.v q → ψ.v q ^ 2 * TT (muOf m) κ κ q ≤ κ.v q ^ 2 * D✝ q;  D : P → P →L[ℝ] ℝ;  this : Continuous D  ⊢ (long) -/ fun_prop
    --> q : P;  hq : q ∈ O
    --> ⊢ TT (muOf m) κ κ q = T (muOf m) q ((fderiv ℝ κ.v q) (1, 0, 0)) ((fderiv ℝ κ.v q) (0, 1, 0)) ((fderiv ℝ κ.v q) (0, 0, 1)) ((fderiv ℝ κ.v q) (1, 0, 0)) ((fderiv ℝ κ.v q) (0, 1, 0)) ((fderiv ℝ κ.v q) (0, 0, 1))
    · obtain ⟨a, b, c⟩ := (κ.d q hq).unique (HG.diff (sκ.differentiable (by simp) q)); /-> a : κ.x q / q.1 = (fderiv ℝ κ.v q) (1, 0, 0);  b : κ.y q / q.2.1 = (fderiv ℝ κ.v q) (0, 1, 0);  c : κ.z q / q.2.2 = (fderiv ℝ κ.v q) (0, 0, 1) -/ rw [TT, a, b, c]
  have ad (n : ℕ) : Adm (muOf m) (u n) := ⟨hψ.1.mono fun q _ h => by simp [uv, h],
    (((Bd.const 2).mul hψ.2).add ((κ.b0.comp (φ := fun t => 2 * (n * χ' (n * t)) ^ 2) (by fun_prop)).mul ((ψ.b0.pow 2).mul bκ))).mono (TT_meas ..) (tu n)⟩
  have pos (n : ℕ) : 0 ≤ Q (muOf m) E (u n) := by
    refine lift hm H (ad n) (contDiff_iff_contDiffAt.2 fun x => ?_) (R := R) fun x h => (h1 x (not_le.1 fun k => h (by simp [uv, neg n k]))).2.2
    --> x : Conf  ⊢ ContDiffAt ℝ (↑⊤) (fun x => (u n).v (peri x)) x
    rcases le_or_gt (κ.v (peri x)) 0 with k | k
    --> k : κ.v (peri x) ≤ 0
    · refine (contDiffAt_const (c := 0)).congr_of_eventuallyEq ?_
      --> ⊢ (fun x => (u n).v (peri x)) =ᶠ[𝓝 x] fun x => 0
      have cκ := sκ.continuous
      --> cκ : Continuous κ.v
      filter_upwards [(isOpen_lt (f := fun x => n * κ.v (peri x)) (by fun_prop) continuous_const).mem_nhds
        ((mul_nonpos_of_nonneg_of_nonpos n.cast_nonneg k).trans_lt one_pos)] with y hy
      --> y : Conf;  hy : ↑n * κ.v (peri y) < 1  ⊢ (u n).v (peri y) = 0
      simp [uv, lo _ hy]
    --> k : 0 < κ.v (peri x)
    · exact ((h1 x k).2.1.mul (s.comp (contDiff_const.mul sκ)).contDiffAt).comp x (peri_smooth (h1 x k).1)
  have mS : MeasurableSet {q | 0 < κ.v q} := measurableSet_lt measurable_const κ.b0.1
  have z (n : ℕ) {q} (k : κ.v q ≤ 0) : TT (muOf m) (u n) (u n) q + vw E q * (u n).v q ^ 2 = 0 := by simp [u, TT, T, neg n k]
  have lim := tendsto_integral_of_dominated_convergence (μ := volume.restrict O) (f := {q | 0 < κ.v q}.indicator fun q => TT (muOf m) ψ ψ q + vw E q * ψ.v q ^ 2)
    (fun q => 2 * TT (muOf m) ψ ψ q + |vw E q * ψ.v q ^ 2| + 2 * C * |D q|) (fun n => ((ad n).hi E).1.1)
    (((((Bd.const 2).mul hψ.2).add (((Bd.vw E).mul (ψ.b0.pow 2)).comp continuous_abs)).int
      (Fn.cpt hψ.1 fun q _ a b c d => by simp [TT, T, a, b, c, d])).add (iD.abs.const_mul _))
    (fun n => ae_restrict_of_forall_mem O_meas fun q hq => by
      --> n : ℕ;  q : P;  hq : q ∈ O
      --> ⊢ ‖TT (muOf m) (u n) (u n) q + vw E q * (u n).v q ^ 2‖ ≤ 2 * TT (muOf m) ψ ψ q + |vw E q * ψ.v q ^ 2| + 2 * C * |D q|
      rcases le_or_gt (κ.v q) 0 with k | k
      --> k : κ.v q ≤ 0
      · rw [z n k, norm_zero]; have := tn ψ hq; /-> this : 0 ≤ TT (muOf m) ψ ψ q  ⊢ 0 ≤ 2 * TT (muOf m) ψ ψ q + |vw E q * ψ.v q ^ 2| + 2 * C * |D q| -/ positivity
      --> k : 0 < κ.v q
      · grw [Real.norm_eq_abs, abs_add_le, tu n q hq, h3 q hq k, ← (bd (n * κ.v q)).2, ← le_abs_self (D q), uv, mul_pow (ψ.v q), ← mul_assoc (vw E q),
          abs_mul (_ * _), abs_sq, (bd _).1]
        --> ⊢ 2 * TT (muOf m) ψ ψ q + 2 * (↑n * χ' (↑n * κ.v q)) ^ 2 * (κ.v q ^ 2 * D q) + |vw E q * ψ.v q ^ 2| * 1 ≤ … + 2 * (↑n * κ.v q * χ' (↑n * κ.v q)) ^ 2 * D q
        exact le_of_eq (by ring))
    (.of_forall fun q => tendsto_const_nhds.congr' (by
      --> q : P
      --> ⊢ (fun x => {q | 0 < κ.v q}.indicator (fun q => TT (muOf m) ψ ψ q + vw E q * ψ.v q ^ 2) q) =ᶠ[atTop] fun n => TT (muOf m) (u n) (u n) q + vw E q * (u n).v q ^ 2
      rcases le_or_gt (κ.v q) 0 with k | k
      --> k : κ.v q ≤ 0
      · exact .of_forall fun n => by simp [z n k, k.not_gt]
      --> k : 0 < κ.v q
      · filter_upwards [(tendsto_natCast_atTop_atTop.atTop_mul_const k).eventually_gt_atTop 2] with n hn
        --> n : ℕ;  hn : 2 < ↑n * κ.v q
        --> ⊢ {q | 0 < κ.v q}.indicator (fun q => TT (muOf m) ψ ψ q + vw E q * ψ.v q ^ 2) q = TT (muOf m) (u n) (u n) q + vw E q * (u n).v q ^ 2
        simp [k, u, TT, hi _ hn]))
  --> lim : Tendsto (fun n => ∫ (a : P) in O, TT (muOf m) (u n) (u n) a + vw E a * (u n).v a ^ 2) atTop (𝓝 (∫ (a : P) in O, {q | 0 < κ.v q}.indicator (fun q => TT (muOf m) ψ ψ q + vw E q * ψ.v q ^ 2) a))
  refine (ge_of_tendsto' lim pos).trans ((HI.of ((hψ.hi E).1.indicator mS)).le (hψ.hi E) fun q hq => ?_)
  --> q : P;  hq : q ∈ O
  --> ⊢ {q | 0 < κ.v q}.indicator (fun q => TT (muOf m) ψ ψ q + vw E q * ψ.v q ^ 2) q ≤ TT (muOf m) ψ ψ q + vw E q * ψ.v q ^ 2
  rcases le_or_gt (κ.v q) 0 with k | k
  --> k : κ.v q ≤ 0
  · simp [k.not_gt, h2 q hq k, tn ψ hq]
  --> k : 0 < κ.v q
  · simp [k]

end TB
end

/-! ## The trial function, and its norm, energy and variance -/
noncomputable section
namespace TB
open Finset

/-- The scales of the coordinates `x = h S (1+a) (1+b)`, `y = h S (1+a) (1-b)`, `z = h S k (1-a)`. -/
structure Sc where
  (h k : ℝ)
  h0 : 0 < h
  k1 : 1 ≤ k

namespace Sc
variable (s : Sc)
lemma k0 : 0 < s.k := one_pos.trans_le s.k1
def S (q : P) : ℝ := 1 / (4 * s.h) * (q.1 + q.2.1) + 1 / (2 * s.h * s.k) * q.2.2
def a (q : P) : ℝ := (q.1 + q.2.1) / (2 * s.h * s.S q) - 1
def b (_ : Sc) (q : P) : ℝ := (q.1 - q.2.1) / (q.1 + q.2.1)
def map (p : P) : P := (s.h * p.1 * ((1 + p.2.1) * (1 + p.2.2)), s.h * p.1 * ((1 + p.2.1) * (1 - p.2.2)), s.h * p.1 * (s.k * (1 - p.2.1)))
def jac (q : P) : ℝ := 4 * s.h ^ 3 * s.k * s.S q ^ 2 * (1 + s.a q)
def Box : Set P := Set.Ioi 0 ×ˢ Set.Ioo (-1) 1 ×ˢ Set.Ioo (-1) 1
lemma box {p : P} (h : p ∈ Box) : 0 < p.1 ∧ 0 < 1 + p.2.1 ∧ 0 < 1 - p.2.1 ∧ 0 < 1 + p.2.2 ∧ 0 < 1 - p.2.2 :=
  ⟨h.1, by linarith [h.2.1.1], by linarith [h.2.1.2], by linarith [h.2.2.1], by linarith [h.2.2.2]⟩
lemma inv {p : P} (h : p ∈ Box) : s.S (s.map p) = p.1 ∧ s.a (s.map p) = p.2.1 ∧ s.b (s.map p) = p.2.2 := by
  obtain ⟨_, _, _, _, _⟩ := box h; have := s.h0; have := s.k0
  --> left✝³ : 0 < p.1;  left✝² : 0 < 1 + p.2.1;  left✝¹ : 0 < 1 - p.2.1;  left✝ : 0 < 1 + p.2.2
  --> right✝ : 0 < 1 - p.2.2;  this✝ : 0 < s.h;  this : 0 < s.k
  have e : s.S (s.map p) = p.1 := by simp only [S, map]; field_simp; /-> ⊢ (1 + p.2.1) * (1 + p.2.2 + (1 - p.2.2)) * 2 + 4 * (1 - p.2.1) = 4 * 2 -/ ring
  refine ⟨e, ?_, ?_⟩
  --> ⊢ s.a (s.map p) = p.2.1
  · rw [a, e]; simp only [map]; field_simp; /-> ⊢ (1 + p.2.1) * (1 + p.2.2 + (1 - p.2.2)) - 2 = p.2.1 * 2 -/ ring
  --> ⊢ s.b (s.map p) = p.2.2
  · simp only [b, map]; rw [div_eq_iff (by positivity)]; /-> ⊢ s.h * p.1 * ((1 + p.2.1) * (1 + p.2.2)) - s.h * p.1 * ((1 + p.2.1) * (1 - p.2.2)) = p.2.2 * (s.h * p.1 * ((1 + p.2.1) * (1 + p.2.2)) + s.h * p.1 * ((1 + p.2.1) * (1 - p.2.2))) -/ ring
lemma image : s.map '' Box = O := by
  have := s.h0; have := s.k0
  --> this✝ : 0 < s.h;  this : 0 < s.k
  refine Set.Subset.antisymm ?_ fun q hq => ?_
  --> ⊢ s.map '' Box ⊆ O
  · rintro _ ⟨p, h, rfl⟩; obtain ⟨_, _, _, _, _⟩ := box h
    --> p : P;  h : p ∈ Box;  left✝³ : 0 < p.1;  left✝² : 0 < 1 + p.2.1;  left✝¹ : 0 < 1 - p.2.1
    --> left✝ : 0 < 1 + p.2.2;  right✝ : 0 < 1 - p.2.2  ⊢ s.map p ∈ O
    simp only [mem_O, map]; /-> ⊢ 0 < s.h * p.1 * ((1 + p.2.1) * (1 + p.2.2)) ∧ 0 < s.h * p.1 * ((1 + p.2.1) * (1 - p.2.2)) ∧ 0 < s.h * p.1 * (s.k * (1 - p.2.1)) -/ refine ⟨?_, ?_, ?_⟩ <;> positivity
  --> q : P;  hq : q ∈ O  ⊢ q ∈ s.map '' Box
  obtain ⟨x, y, z⟩ := mem_O.1 hq
  --> x : 0 < q.1;  y : 0 < q.2.1;  z : 0 < q.2.2
  have S0 : 0 < s.S q := by unfold S; /-> ⊢ 0 < 1 / (4 * s.h) * (q.1 + q.2.1) + 1 / (2 * s.h * s.k) * q.2.2 -/ positivity
  have a1 : 1 + s.a q = (q.1 + q.2.1) / (2 * s.h * s.S q) := by unfold a; /-> ⊢ 1 + ((q.1 + q.2.1) / (2 * s.h * s.S q) - 1) = (q.1 + q.2.1) / (2 * s.h * s.S q) -/ ring
  have a2 : 1 - s.a q = q.2.2 / (s.h * s.k * s.S q) := by unfold a S; field_simp; /-> ⊢ (q.1 + q.2.1) * 2 * s.k + 4 * q.2.2 - ((q.1 + q.2.1) * 4 * s.k - ((q.1 + q.2.1) * 2 * s.k + 4 * q.2.2)) = 2 * 4 * q.2.2 -/ ring
  have b1 : 1 + s.b q = 2 * q.1 / (q.1 + q.2.1) := by unfold b; field_simp; /-> ⊢ q.1 + q.2.1 + (q.1 - q.2.1) = q.1 * 2 -/ ring
  have b2 : 1 - s.b q = 2 * q.2.1 / (q.1 + q.2.1) := by unfold b; field_simp; /-> ⊢ q.1 + q.2.1 - (q.1 - q.2.1) = q.2.1 * 2 -/ ring
  have : 0 < 1 + s.a q ∧ 0 < 1 - s.a q ∧ 0 < 1 + s.b q ∧ 0 < 1 - s.b q := by rw [a1, a2, b1, b2]; /-> ⊢ 0 < (q.1 + q.2.1) / (2 * s.h * s.S q) ∧ 0 < q.2.2 / (s.h * s.k * s.S q) ∧ 0 < 2 * q.1 / (q.1 + q.2.1) ∧ 0 < 2 * q.2.1 / (q.1 + q.2.1) -/ refine ⟨?_, ?_, ?_, ?_⟩ <;> positivity
  refine ⟨(s.S q, s.a q, s.b q), ⟨S0, ⟨by dsimp; linarith, by dsimp; linarith⟩, by dsimp; linarith, by dsimp; linarith⟩, ?_⟩
  --> ⊢ s.map (s.S q, s.a q, s.b q) = q
  simp only [map, a1, a2, b1, b2]; /-> ⊢ (s.h * s.S q * ((q.1 + q.2.1) / (2 * s.h * s.S q) * (2 * q.1 / (q.1 + q.2.1))), s.h * s.S q * ((q.1 + q.2.1) / (2 * s.h * s.S q) * (2 * q.2.1 / (q.1 + q.2.1))), s.h * s.S q * (s.k * (q.2.2 / (s.h * s.k * s.S q)))) = q -/ ext <;> dsimp only <;> field_simp
lemma coords {q : P} (hq : q ∈ O) : ∃ S a b : ℝ, s.S q = S ∧ s.a q = a ∧ s.b q = b ∧ q.1 = s.h * S * ((1 + a) * (1 + b)) ∧
    q.2.1 = s.h * S * ((1 + a) * (1 - b)) ∧ q.2.2 = s.h * S * (s.k * (1 - a)) ∧ 0 < S ∧ 0 < 1 + a ∧ 0 < 1 - a ∧ 0 < 1 + b ∧ 0 < 1 - b := by
  rw [← s.image] at hq; obtain ⟨p, h, rfl⟩ := hq
  --> p : P;  h : p ∈ Box
  --> ⊢ ∃ S a b, s.S (s.map p) = S ∧ s.a (s.map p) = a ∧ s.b (s.map p) = b ∧ (s.map p).1 = s.h * S * ((1 + a) * (1 + b)) ∧ (s.map p).2.1 = s.h * S * ((1 + a) * (1 - b)) ∧ (s.map p).2.2 = s.h * S * (s.k * (1 - a)) ∧ …
  exact ⟨_, _, _, (s.inv h).1, (s.inv h).2.1, (s.inv h).2.2, rfl, rfl, rfl, box h⟩

lemma product {f g k : ℝ → ℝ} {I J K : ℝ} (hf : H1 (Set.Ioi 0) f I) (hg : H1 (Set.Ioo (-1) 1) g J) (hk : H1 (Set.Ioo (-1) 1) k K) :
    HI (fun q => f (s.S q) * (g (s.a q) * k (s.b q)) / s.jac q) (I * (J * K)) := by
  have := s.h0; have := s.k0
  --> this✝ : 0 < s.h;  this : 0 < s.k
  have d (p : P) : ∃ L : P →L[ℝ] P, HasFDerivAt s.map L p ∧ L.det = -(4 * s.h ^ 3 * s.k * p.1 ^ 2 * (1 + p.2.1)) :=
    ⟨mat .., (((HG.const _).mul .x).mul (((HG.const 1).add .y).mul ((HG.const 1).add .z))).fd.prodMk
      ((((HG.const _).mul .x).mul (((HG.const 1).add .y).mul ((HG.const 1).sub .z))).fd.prodMk
      (((HG.const _).mul .x).mul ((HG.const _).mul ((HG.const 1).sub .y))).fd), by rw [mat_det]; /-> p : P  ⊢ (long) -/ ring⟩
  choose L hL det using d
  --> L : P → P →L[ℝ] P;  hL : ∀ (p : P), HasFDerivAt s.map (L p) p
  --> det : ∀ (p : P), (L p).det = -(4 * s.h ^ 3 * s.k * p.1 ^ 2 * (1 + p.2.1))
  have mB : MeasurableSet Box := measurableSet_Ioi.prod (measurableSet_Ioo.prod measurableSet_Ioo)
  have inj : Set.InjOn s.map Box := Set.LeftInvOn.injOn (f₁' := fun q => (s.S q, s.a q, s.b q)) fun p h => by simp [s.inv h]
  have e : Set.EqOn (fun p => |(L p).det| • (f (s.S (s.map p)) * (g (s.a (s.map p)) * k (s.b (s.map p))) / s.jac (s.map p)))
      (fun p => f p.1 * (g p.2.1 * k p.2.2)) Box := fun p h => by
    --> p : P;  h : p ∈ Box
    --> ⊢ (fun p => |(L p).det| • (f (s.S (s.map p)) * (g (s.a (s.map p)) * k (s.b (s.map p))) / s.jac (s.map p))) p = (fun p => f p.1 * (g p.2.1 * k p.2.2)) p
    obtain ⟨_, _, _, _, _⟩ := box h
    --> left✝³ : 0 < p.1;  left✝² : 0 < 1 + p.2.1;  left✝¹ : 0 < 1 - p.2.1;  left✝ : 0 < 1 + p.2.2
    --> right✝ : 0 < 1 - p.2.2
    simp only [jac, s.inv h, det, abs_neg, smul_eq_mul]; rw [abs_of_pos (by positivity)]; /-> ⊢ 4 * s.h ^ 3 * s.k * p.1 ^ 2 * (1 + p.2.1) * (f p.1 * (g p.2.1 * k p.2.2) / (4 * s.h ^ 3 * s.k * p.1 ^ 2 * (1 + p.2.1))) = f p.1 * (g p.2.1 * k p.2.2) -/ field_simp
  have v : (volume : Measure P).restrict Box = ν.prod ((volume.restrict (Set.Ioo (-1) 1)).prod (volume.restrict (Set.Ioo (-1) 1))) := by
    rw [Measure.prod_restrict, Measure.prod_restrict]; /-> ⊢ volume.restrict Box = (volume.prod (volume.prod volume)).restrict (Set.Ioi 0 ×ˢ Set.Ioo (-1) 1 ×ˢ Set.Ioo (-1) 1) -/ rfl
  rw [HI, ← s.image, integrableOn_image_iff_integrableOn_abs_det_fderiv_smul volume mB (fun p _ => (hL p).hasFDerivWithinAt) inj,
    integral_image_eq_integral_abs_det_fderiv_smul volume mB (fun p _ => (hL p).hasFDerivWithinAt) inj, integrableOn_congr_fun e mB,
    setIntegral_congr_fun mB e, IntegrableOn, v, integral_prod_mul f (fun p : ℝ × ℝ => g p.1 * k p.2), integral_prod_mul, hf.2, hg.2, hk.2]
  --> ⊢ Integrable (fun p => f p.1 * (g p.2.1 * k p.2.2)) (ν.prod ((volume.restrict (Set.Ioo (-1) 1)).prod (volume.restrict (Set.Ioo (-1) 1)))) ∧ I * (J * K) = I * (J * K)
  exact ⟨Integrable.mul_prod hf.1 (Integrable.mul_prod hg.1 hk.1), rfl⟩

lemma bilinear {f f' w : ℝ → ℝ} {G : ℝ} {g : ℕ → ℕ → ℝ} (hf : IP f f' G)
    (hg : ∀ i j, H1 (Set.Ioo (-1) 1) (fun x => ch 0 i x * ch 0 j x * w x) (g i j)) (ma mb : ℕ) (c c' : ℕ → ℕ → ℝ) :
    HI (fun q => f (s.S q) * ev2 ma mb 0 0 c (s.a q) (s.b q) * (f' (s.S q) * ev2 ma mb 0 0 c' (s.a q) (s.b q)) * (s.S q * w (s.a q) * w (s.b q) / s.jac q))
      (G * ∑ j ∈ range ma, ∑ k ∈ range mb, c j k * ∑ j' ∈ range ma, g j j' * ∑ k' ∈ range mb, g k k' * c' j' k') := by
  refine (HI.sum (n := ma) fun j _ => HI.sum (n := mb) fun k _ => HI.sum (n := ma) fun j' _ => HI.sum (n := mb) fun k' _ =>
    (s.product hf (hg j j') (hg k k')).mul (c j k * c' j' k')).congr (fun q _ => ?_) ?_
  --> q : P;  x✝ : q ∈ O
  --> ⊢ ∑ i ∈ range ma, ∑ i_1 ∈ range mb, ∑ i_2 ∈ range ma, ∑ i_3 ∈ range mb, c i i_1 * c' i_2 i_3 * (f (s.S q) * f' (s.S q) * s.S q * (ch 0 i (s.a q) * ch 0 i_2 (s.a q) * w (s.a q) * (ch 0 i_1 (s.b q) * ch 0 i_3 (s.b q) * w (s.b q))) / s.jac q) = …
  · generalize h : ev2 ma mb 0 0 c' (s.a q) (s.b q) = e
    --> e : ℝ;  h : ev2 ma mb 0 0 c' (s.a q) (s.b q) = e  ⊢ … = … * (f' (s.S q) * e) * …
    simp only [ev2, mul_sum, sum_mul]
    --> ⊢ … = ∑ x ∈ range ma, ∑ i ∈ range mb, f (s.S q) * (c x i * ch 0 i (s.b q) * ch 0 x (s.a q)) * (f' (s.S q) * e) * …
    refine sum_congr rfl fun _ _ => sum_congr rfl fun _ _ => ?_
    --> x✝² : x✝³ ∈ range ma;  x✝ : x✝¹ ∈ range mb
    --> ⊢ ∑ i ∈ range ma, ∑ i_1 ∈ range mb, c x✝³ x✝¹ * c' i i_1 * (f (s.S q) * f' (s.S q) * s.S q * (ch 0 x✝³ (s.a q) * ch 0 i (s.a q) * w (s.a q) * (ch 0 x✝¹ (s.b q) * ch 0 i_1 (s.b q) * w (s.b q))) / s.jac q) = f (s.S q) * (c x✝³ x✝¹ * ch 0 x✝¹ (s.b q) * ch 0 x✝³ (s.a q)) * (f' (s.S q) * e) * …
    simp only [← h, ev2, mul_sum, sum_mul]
    --> ⊢ … = ∑ x ∈ range ma, ∑ i ∈ range mb, … * (f' (s.S q) * (c' x i * ch 0 i (s.b q) * ch 0 x (s.a q))) * …
    exact sum_congr rfl fun _ _ => sum_congr rfl fun _ _ => by ring
  --> ⊢ ∑ i ∈ range ma, ∑ i_1 ∈ range mb, ∑ i_2 ∈ range ma, ∑ i_3 ∈ range mb, c i i_1 * c' i_2 i_3 * (G * (g i i_2 * g i_1 i_3)) = G * …
  · simp only [mul_sum]
    --> ⊢ … = ∑ x ∈ range ma, ∑ x_1 ∈ range mb, ∑ x_2 ∈ range ma, ∑ i ∈ range mb, G * (c x x_1 * (g x x_2 * (g x_1 i * c' x_2 i)))
    exact sum_congr rfl fun _ _ => sum_congr rfl fun _ _ => sum_congr rfl fun _ _ => sum_congr rfl fun _ _ => by ring

/-- Chebyshev's weight, which lies above the singular weight of the variance. -/
def cw (q : P) : ℝ := s.S q * (√(1 - s.a q ^ 2))⁻¹ * (√(1 - s.b q ^ 2))⁻¹ / s.jac q
lemma cw_ge {γ : ℝ} (hγ : γ ^ 2 ≤ 12 * (2 * s.k - 1)) {q : P} (hq : q ∈ O) : γ * s.S q ^ 2 ≤ 2 * s.k * (wt q * s.cw q) := by
  obtain ⟨S, a, b, e1, e2, e3, ex, ey, ez, S0, a1, a2, b1, b2⟩ := s.coords hq
  --> S a b : ℝ;  e1 : s.S q = S;  e2 : s.a q = a;  e3 : s.b q = b
  --> ex : q.1 = s.h * S * ((1 + a) * (1 + b));  ey : q.2.1 = s.h * S * ((1 + a) * (1 - b))
  --> ez : q.2.2 = s.h * S * (s.k * (1 - a));  S0 : 0 < S;  a1 : 0 < 1 + a;  a2 : 0 < 1 - a;  b1 : 0 < 1 + b
  --> b2 : 0 < 1 - b
  have := s.h0; have := s.k0; have k1 := s.k1
  --> this✝ : 0 < s.h;  this : 0 < s.k;  k1 : 1 ≤ s.k
  have pa : 0 < 1 - a ^ 2 := by nlinarith
  have pb : 0 < 1 - b ^ 2 := by nlinarith
  have u0 := Real.sqrt_pos.2 pa; have t0 := Real.sqrt_pos.2 pb
  --> u0 : 0 < √(1 - a ^ 2);  t0 : 0 < √(1 - b ^ 2)
  have hu := Real.sq_sqrt pa.le; have ht := Real.sq_sqrt pb.le
  --> hu : √(1 - a ^ 2) ^ 2 = 1 - a ^ 2;  ht : √(1 - b ^ 2) ^ 2 = 1 - b ^ 2
  simp only [cw, jac, wt, e1, e2, e3, ex, ey, ez]
  --> ⊢ γ * S ^ 2 ≤ 2 * s.k * ((s.h * S * ((1 + a) * (1 + b)) + s.h * S * ((1 + a) * (1 - b))) * (s.h * S * ((1 + a) * (1 + b)) + s.h * S * (s.k * (1 - a))) * (s.h * S * ((1 + a) * (1 - b)) + s.h * S * (s.k * (1 - a))) * (S * (√(1 - a ^ 2))⁻¹ * (√(1 - b ^ 2))⁻¹ / (4 * s.h ^ 3 * s.k * S ^ 2 * (1 + a))))
  generalize √(1 - a ^ 2) = u at *; generalize √(1 - b ^ 2) = t at *
  --> u : ℝ;  u0 : 0 < u;  hu : u ^ 2 = 1 - a ^ 2;  t : ℝ;  t0 : 0 < t;  ht : t ^ 2 = 1 - b ^ 2
  --> ⊢ γ * S ^ 2 ≤ 2 * s.k * (… * (S * u⁻¹ * t⁻¹ / …))
  have key : γ * (u * t) ≤ s.k ^ 2 * (1 - a) ^ 2 + 2 * s.k * (1 - a ^ 2) + (1 + a) ^ 2 * (1 - b ^ 2) := by
    have h1 : γ * (u * t) ≤ (2 * s.k - 1) * u ^ 2 + 3 * t ^ 2 := by
      linarith [sq_nonneg (γ * u - 6 * t), mul_le_mul_of_nonneg_right hγ (sq_nonneg u)]
    rw [hu, ht] at h1
    --> h1 : γ * (u * t) ≤ (2 * s.k - 1) * (1 - a ^ 2) + 3 * (1 - b ^ 2)
    linarith [mul_le_mul_of_nonneg_right (one_le_pow₀ k1 (n := 2)) (sq_nonneg (1 - a)), mul_nonneg (sq_nonneg b) a2.le, mul_nonneg (sq_nonneg a) pb.le]
  rw [← le_div_iff₀ (by positivity)] at key
  --> key : γ ≤ (s.k ^ 2 * (1 - a) ^ 2 + 2 * s.k * (1 - a ^ 2) + (1 + a) ^ 2 * (1 - b ^ 2)) / (u * t)
  grw [key]; apply le_of_eq; field_simp; /-> ⊢ (s.k * (s.k * (1 - a) ^ 2 + 2 * (1 - a ^ 2)) + (1 + a) ^ 2 * (1 - b ^ 2)) * 4 = 2 * (1 + b + (1 - b)) * ((1 + a) * (1 + b) + s.k * (1 - a)) * ((1 + a) * (1 - b) + s.k * (1 - a)) -/ ring

@[fun_prop] lemma S_cont : Continuous s.S := by unfold S; /-> ⊢ Continuous fun q => 1 / (4 * s.h) * (q.1 + q.2.1) + 1 / (2 * s.h * s.k) * q.2.2 -/ fun_prop
@[fun_prop] lemma bS : Bd fun q => s.S q := .cont s.S_cont
@[fun_prop] lemma ba : Bd fun q => s.a q := (Bd.const 1).mono (by unfold a; fun_prop) fun q hq => by
  --> ⊢ |s.a q| ≤ 1
  obtain ⟨S, a, b, e1, e2, e3, ex, ey, ez, S0, a1, a2, b1, b2⟩ := s.coords hq; /-> S a b : ℝ;  e1 : s.S q = S;  e2 : s.a q = a;  e3 : s.b q = b;  ex : q.1 = s.h * S * ((1 + a) * (1 + b));  ey : q.2.1 = s.h * S * ((1 + a) * (1 - b));  ez : q.2.2 = s.h * S * (s.k * (1 - a));  S0 : 0 < S;  a1 : 0 < 1 + a;  a2 : 0 < 1 - a;  b1 : 0 < 1 + b;  b2 : 0 < 1 - b -/ exact abs_le.2 ⟨by linarith, by linarith⟩
@[fun_prop] lemma bb : Bd fun q => s.b q := (Bd.const 1).mono (by unfold b; fun_prop) fun q hq => by
  --> ⊢ |s.b q| ≤ 1
  obtain ⟨S, a, b, e1, e2, e3, ex, ey, ez, S0, a1, a2, b1, b2⟩ := s.coords hq; exact abs_le.2 ⟨by linarith, by linarith⟩
lemma S_pos {q : P} (hq : q ∈ O) : 0 < s.S q := by
  obtain ⟨S, a, b, e1, e2, e3, ex, ey, ez, S0, -⟩ := s.coords hq; /-> S a b : ℝ;  e1 : s.S q = S;  e2 : s.a q = a;  e3 : s.b q = b;  ex : q.1 = s.h * S * ((1 + a) * (1 + b));  ey : q.2.1 = s.h * S * ((1 + a) * (1 - b));  ez : q.2.2 = s.h * S * (s.k * (1 - a));  S0 : 0 < S -/ rwa [e1]
lemma sm_le {q : P} (a : 0 ≤ q.1 + q.2.1) (b : 0 ≤ q.2.2) : sm q ≤ 4 * s.h * s.k * s.S q := by
  have := s.h0; have := s.k0
  --> this✝ : 0 < s.h;  this : 0 < s.k
  have : 4 * s.h * s.k * s.S q = s.k * (q.1 + q.2.1) + 2 * q.2.2 := by unfold S; field_simp; /-> ⊢ s.k * (q.1 + q.2.1) * 2 + 4 * q.2.2 = 2 * (s.k * (q.1 + q.2.1) + 2 * q.2.2) -/ ring
  rw [this, sm]; /-> ⊢ q.1 + q.2.1 + q.2.2 ≤ s.k * (q.1 + q.2.1) + 2 * q.2.2 -/ nlinarith [s.k1]
lemma dS (q : P) : HG s.S q (1 / (4 * s.h)) (1 / (4 * s.h)) (1 / (2 * s.h * s.k)) :=
  (((HG.const _).mul (HG.x.add .y)).add ((HG.const _).mul .z)).eq (by ring) (by ring) (by ring)

/-- `f` has the value `v`, and the derivatives `t`, `da` and `db` along `S ∂/∂S`, `∂/∂a` and `∂/∂b`. -/
def Jet (f : Fn) (v t da db : P → ℝ) : Prop := ∀ q, f.v q = v q ∧
  f.x q = (1 + s.a q) * (1 + s.b q) / 4 * (t q + (1 - s.a q) * da q) + (1 + s.b q) * (1 - s.b q) / 2 * db q ∧
  f.y q = (1 + s.a q) * (1 - s.b q) / 4 * (t q + (1 - s.a q) * da q) - (1 + s.b q) * (1 - s.b q) / 2 * db q ∧
  f.z q = (1 - s.a q) / 2 * (t q - (1 + s.a q) * da q)

lemma jet_of {v t da db : P → ℝ} (b0 : Bd v) (b1 : Bd t) (b2 : Bd da) (b3 : Bd db) (d : ∀ q ∈ O, HG v q
    (((1 + s.a q) * (1 + s.b q) / 4 * (t q + (1 - s.a q) * da q) + (1 + s.b q) * (1 - s.b q) / 2 * db q) / q.1)
    (((1 + s.a q) * (1 - s.b q) / 4 * (t q + (1 - s.a q) * da q) - (1 + s.b q) * (1 - s.b q) / 2 * db q) / q.2.1)
    ((1 - s.a q) / 2 * (t q - (1 + s.a q) * da q) / q.2.2)) : ∃ f, s.Jet f v t da db :=
  ⟨⟨_, _, _, _, b0, by fun_prop, by fun_prop, by fun_prop, d⟩, fun _ => ⟨rfl, rfl, rfl, rfl⟩⟩

lemma jet_a : ∃ f, s.Jet f s.a (fun _ => 0) (fun _ => 1) (fun _ => 0) := s.jet_of s.ba (.const _) (.const _) (.const _) fun q hq => by
  --> ⊢ HG s.a q (((1 + s.a q) * (1 + s.b q) / 4 * (0 + (1 - s.a q) * 1) + (1 + s.b q) * (1 - s.b q) / 2 * 0) / q.1) (((1 + s.a q) * (1 - s.b q) / 4 * (0 + (1 - s.a q) * 1) - (1 + s.b q) * (1 - s.b q) / 2 * 0) / q.2.1) ((1 - s.a q) / 2 * (0 - (1 + s.a q) * 1) / q.2.2)
  obtain ⟨S, a, b, e1, e2, e3, ex, ey, ez, S0, a1, a2, b1, b2⟩ := s.coords hq; have := s.h0; have := s.k0
  --> S a b : ℝ;  e1 : s.S q = S;  e2 : s.a q = a;  e3 : s.b q = b
  --> ex : q.1 = s.h * S * ((1 + a) * (1 + b));  ey : q.2.1 = s.h * S * ((1 + a) * (1 - b))
  --> ez : q.2.2 = s.h * S * (s.k * (1 - a));  S0 : 0 < S;  a1 : 0 < 1 + a;  a2 : 0 < 1 - a;  b1 : 0 < 1 + b
  --> b2 : 0 < 1 - b;  this✝ : 0 < s.h;  this : 0 < s.k
  refine (((HG.x.add .y).div ((HG.const (2 * s.h)).mul (s.dS q)) (by rw [e1]; positivity)).sub (.const 1)).eq ?_ ?_ ?_ <;>
    simp only [e1, e2, e3, ex, ey, ez] <;> field_simp <;> ring
lemma jet_b : ∃ f, s.Jet f s.b (fun _ => 0) (fun _ => 0) (fun _ => 1) := s.jet_of s.bb (.const _) (.const _) (.const _) fun q hq => by
  --> ⊢ HG s.b q (((1 + s.a q) * (1 + s.b q) / 4 * (0 + (1 - s.a q) * 0) + (1 + s.b q) * (1 - s.b q) / 2 * 1) / q.1) (((1 + s.a q) * (1 - s.b q) / 4 * (0 + (1 - s.a q) * 0) - (1 + s.b q) * (1 - s.b q) / 2 * 1) / q.2.1) ((1 - s.a q) / 2 * (0 - (1 + s.a q) * 0) / q.2.2)
  obtain ⟨S, a, b, e1, e2, e3, ex, ey, ez, S0, a1, a2, b1, b2⟩ := s.coords hq; have := s.h0; have := s.k0
  --> S a b : ℝ;  e1 : s.S q = S;  e2 : s.a q = a;  e3 : s.b q = b
  --> ex : q.1 = s.h * S * ((1 + a) * (1 + b));  ey : q.2.1 = s.h * S * ((1 + a) * (1 - b))
  --> ez : q.2.2 = s.h * S * (s.k * (1 - a));  S0 : 0 < S;  a1 : 0 < 1 + a;  a2 : 0 < 1 - a;  b1 : 0 < 1 + b
  --> b2 : 0 < 1 - b;  this✝ : 0 < s.h;  this : 0 < s.k
  have e : q.1 + q.2.1 = 2 * s.h * S * (1 + a) := by rw [ex, ey]; /-> ⊢ s.h * S * ((1 + a) * (1 + b)) + s.h * S * ((1 + a) * (1 - b)) = 2 * s.h * S * (1 + a) -/ ring
  refine ((HG.x.sub .y).div (HG.x.add .y) (by rw [e]; positivity)).eq ?_ ?_ ?_ <;> rw [e] <;>
    simp only [e1, e2, e3, ex, ey, ez] <;> field_simp <;> ring
lemma jet_S (R : Rad) {o : ℕ} (h : o < 2) (r) : ∃ f, s.Jet f (fun q => R.f o r (s.S q)) (fun q => R.f (o + 1) r (s.S q)) (fun _ => 0) (fun _ => 0) :=
  s.jet_of (s.bS.comp (R.cont ..)) (s.bS.comp (R.cont ..)) (.const _) (.const _) fun q hq => by
    --> ⊢ HG (fun q => R.f o r (s.S q)) q (((1 + s.a q) * (1 + s.b q) / 4 * (R.f (o + 1) r (s.S q) + (1 - s.a q) * 0) + (1 + s.b q) * (1 - s.b q) / 2 * 0) / q.1) (((1 + s.a q) * (1 - s.b q) / 4 * (R.f (o + 1) r (s.S q) + (1 - s.a q) * 0) - (1 + s.b q) * (1 - s.b q) / 2 * 0) / q.2.1) ((1 - s.a q) / 2 * (R.f (o + 1) r (s.S q) - (1 + s.a q) * 0) / q.2.2)
    obtain ⟨S, a, b, e1, e2, e3, ex, ey, ez, S0, a1, a2, b1, b2⟩ := s.coords hq; have := s.h0; have := s.k0
    --> S a b : ℝ;  e1 : s.S q = S;  e2 : s.a q = a;  e3 : s.b q = b
    --> ex : q.1 = s.h * S * ((1 + a) * (1 + b));  ey : q.2.1 = s.h * S * ((1 + a) * (1 - b))
    --> ez : q.2.2 = s.h * S * (s.k * (1 - a));  S0 : 0 < S;  a1 : 0 < 1 + a;  a2 : 0 < 1 - a;  b1 : 0 < 1 + b
    --> b2 : 0 < 1 - b;  this✝ : 0 < s.h;  this : 0 < s.k
    refine ((s.dS q).comp (R.deriv h r (s.S_pos hq))).eq ?_ ?_ ?_ <;> simp only [e1, e2, e3, ex, ey, ez] <;> field_simp <;> ring

lemma jet_sum (R : Rad) (nr : ℕ) {o : ℕ} (h : o < 2) {v da db : ℕ → P → ℝ} (k : ∀ r, ∃ f, s.Jet f (v r) (fun _ => 0) (da r) (db r)) :
    ∃ f, s.Jet f (fun q => ∑ r ∈ range nr, R.f o r (s.S q) * v r q) (fun q => ∑ r ∈ range nr, R.f (o + 1) r (s.S q) * v r q)
      (fun q => ∑ r ∈ range nr, R.f o r (s.S q) * da r q) (fun q => ∑ r ∈ range nr, R.f o r (s.S q) * db r q) := by
  choose f hf using s.jet_S R h; choose g hg using k
  --> f : ℕ → Fn
  --> hf : ∀ (r : ℕ), s.Jet (f r) (fun q => R.f o r (s.S q)) (fun q => R.f (o + 1) r (s.S q)) (fun x => 0) fun x => 0
  --> g : ℕ → Fn;  hg : ∀ (r : ℕ), s.Jet (g r) (v r) (fun x => 0) (da r) (db r)
  refine ⟨.sum nr fun r => f r * g r, fun q => ?_⟩
  --> q : P  ⊢ (long)
  fn_simp [hf _ q, hg _ q, mul_sum, ← sum_add_distrib, ← sum_sub_distrib, true_and]
  refine ⟨?_, ?_, ?_⟩ <;> exact sum_congr rfl fun _ _ => by ring
lemma jet_ev2 (na nb d e c) : ∃ f, s.Jet f (fun q => ev2 na nb d e c (s.a q) (s.b q)) (fun _ => 0)
    (fun q => ev2 na nb (d + 1) e c (s.a q) (s.b q)) (fun q => ev2 na nb d (e + 1) c (s.a q) (s.b q)) := by
  obtain ⟨A, hA⟩ := s.jet_a; obtain ⟨B, hB⟩ := s.jet_b
  --> A : Fn;  hA : s.Jet A s.a (fun x => 0) (fun x => 1) fun x => 0;  B : Fn
  --> hB : s.Jet B s.b (fun x => 0) (fun x => 0) fun x => 1
  let C (f : Fn) (d j) := f.comp (ch d j) (ch (d + 1) j) (f.b0.comp (ch_cont ..)) (f.b0.comp (ch_cont ..)) fun _ _ => ch_deriv ..
  refine ⟨.sum na fun j => (Fn.sum nb fun k => .C (c j k) * C B e k) * C A d j, fun q => ?_⟩
  --> q : P  ⊢ (long)
  fn_simp [C, hA q, hB q, ev2, zero_sub, ← sum_neg_distrib, sum_mul, mul_sum, ← sum_add_distrib, ← sum_sub_distrib, true_and]
  refine ⟨?_, ?_, ?_⟩ <;> exact sum_congr rfl fun _ _ => sum_congr rfl fun _ _ => by ring
end Sc

def divg (m1 m2 m3 x y z gx gy gz hx hy hz : ℝ) : ℝ :=
  m1 * (y + z) * ((2 * x + y + z) * gx + (x + y + z) * hx) + m2 * z * ((2 * x + z) * (gx - gz) + (x + z) * (hx - hz))
    + m3 * y * ((2 * x + y) * (gx - gy) + (x + y) * (hx - hy))

/-- The kinetic operator on `J _ 6 + (1 + a) J _ 0`. The first index counts radial derivatives.
The second index, from 1 to 5, stands for the derivatives `a`, `aa`, `b`, `ab` and `bb`. -/
def kin (m1 m2 m3 k a b : ℝ) (J : ℕ → ℕ → ℝ) : ℝ :=
  let x := (1 + a) * (1 + b); let y := (1 + a) * (1 - b); let z := k * (1 - a)
  let t := J 1 6 + (1 + a) * J 1 0; let p := J 0 0 + (1 + a) * J 0 1
  let gx := (t + (1 - a) * p) / 4 + (1 - b) / 2 * J 0 3
  let gy := (t + (1 - a) * p) / 4 - (1 + b) / 2 * J 0 3
  let gz := (t - (1 + a) * p) / (2 * k)
  let dt (u v w : ℝ) := u * (J 2 6 + (1 + a) * J 2 0 - t) + v * (J 1 0 + (1 + a) * J 1 1) + w * (1 + a) * J 1 3
  let dp (u v w : ℝ) := u * (J 1 0 + (1 + a) * J 1 1 - p) + v * (2 * J 0 1 + (1 + a) * J 0 2) + w * (J 0 3 + (1 + a) * J 0 4)
  let db (u v w : ℝ) := u * (J 1 3 - J 0 3) + v * J 0 4 + w * J 0 5
  let hx (u v w : ℝ) := (dt u v w + (1 - a) * dp u v w - v * p) / 4 + ((1 - b) * db u v w - w * J 0 3) / 2
  let hy (u v w : ℝ) := (dt u v w + (1 - a) * dp u v w - v * p) / 4 - ((1 + b) * db u v w + w * J 0 3) / 2
  let hz (u v w : ℝ) := (dt u v w - (1 + a) * dp u v w - v * p) / (2 * k)
  let X (h : ℝ → ℝ → ℝ → ℝ) := h (x / 4) (x / 4 * (1 - a)) ((1 - b ^ 2) / 2)
  let Y (h : ℝ → ℝ → ℝ → ℝ) := h (y / 4) (y / 4 * (1 - a)) ((b ^ 2 - 1) / 2)
  let Z (h : ℝ → ℝ → ℝ → ℝ) := h ((1 - a) / 2) ((a ^ 2 - 1) / 2) 0;
  -(divg m1 m2 m3 x y z gx gy gz (X hx) (X hy) (X hz) + divg m2 m1 m3 y x z gy gx gz (Y hy) (Y hx) (Y hz)
    + divg m3 m1 m2 z x y gz gx gy (Z hz) (Z hx) (Z hy))

def opW (W : ℕ → ℕ → ℕ → ℕ → ℝ) (o : ℕ) (a b : ℝ) (J : ℕ → ℝ) : ℝ :=
  ∑ t ∈ range 7, ∑ m ∈ range 7, ∑ l ∈ range 5,
    W o t m l * (4 * (Polynomial.Chebyshev.T ℝ m).eval a * (Polynomial.Chebyshev.T ℝ l).eval b * J t)

/-- The table `W` holds the Chebyshev coefficients of `Z` times the Hamiltonian. -/
def IsTable (μ : P) (Z h k : ℝ) (W : ℕ → ℕ → ℕ → ℕ → ℝ) : Prop := ∀ (a b : ℝ) (J : ℕ → ℕ → ℝ),
  opW W 0 a b (J 0) + opW W 1 a b (J 1) + opW W 2 a b (J 2) = Z * kin μ.1 μ.2.1 μ.2.2 k a b J ∧
  opW W 3 a b (J 3) = Z * h * (((1 + a) * (1 + b) + k * (1 - a)) * ((1 + a) * (1 - b) + k * (1 - a))
    - 4 * (1 + a) * (1 + a + k * (1 - a))) * (J 3 6 + (1 + a) * J 3 0) ∧
  opW W 4 a b (J 4) = Z * h ^ 2 * 2 * (1 + a) * ((1 + a) * (1 + b) + k * (1 - a)) * ((1 + a) * (1 - b) + k * (1 - a)) * (J 4 6 + (1 + a) * J 4 0) ∧
  opW W 5 a b (J 4) = (1 + a) * (J 4 6 + (1 + a) * J 4 0)

structure Trial where
  s : Sc
  R : Rad
  (nr na nb : ℕ)
  c0 : ℕ → ℝ
  J : ℕ → ℕ → ℕ → ℕ → ℝ
  W : ℕ → ℕ → ℕ → ℕ → ℝ
  na0 : 0 < na
  nb0 : 0 < nb
  J0 : ∀ r, Supp na nb (J 0 r)
  J1 : ∀ r, J 1 r = fun j k => DD na (J 0 r · k) j
  J2 : ∀ r, J 2 r = fun j k => DD na (J 1 r · k) j
  J3 : ∀ r, J 3 r = fun j k => DD nb (J 0 r j) k
  J4 : ∀ r, J 4 r = fun j k => DD nb (J 1 r j) k
  J5 : ∀ r, J 5 r = fun j k => DD nb (J 3 r j) k
  J6 : ∀ r, J 6 r = fun j k => if j = 0 ∧ k = 0 then c0 r else 0

lemma sum_flat (m n : ℕ) (f : ℕ → ℕ → ℝ) : ∑ p ∈ range (m * n), f (p / n) (p % n) = ∑ o ∈ range m, ∑ r ∈ range n, f o r := by
  induction m with
  | zero => simp
  | succ m ih =>
    rw [add_mul, one_mul, sum_range_add, ih, sum_range_succ]; congr 1
    refine sum_congr rfl fun r h => ?_
    rw [mem_range] at h
    rw [mul_comm, Nat.mul_add_div (by omega), Nat.mul_add_mod, Nat.div_eq_of_lt h, Nat.mod_eq_of_lt h, add_zero]
lemma sq_tri (n : ℕ) (f : ℕ → ℝ) (w : ℝ) :
    ∑ p ∈ range n, (f p * f p * w + 2 * ∑ p' ∈ range p, f p * f p' * w) = (∑ p ∈ range n, f p) ^ 2 * w := by
  induction n with
  --> ⊢ ∑ p ∈ range 0, (f p * f p * w + 2 * ∑ p' ∈ range p, f p * f p' * w) = (∑ p ∈ range 0, f p) ^ 2 * w
  | zero => simp
  --> ih : ∑ p ∈ range n, (f p * f p * w + 2 * ∑ p' ∈ range p, f p * f p' * w) = (∑ p ∈ range n, f p) ^ 2 * w
  --> ⊢ ∑ p ∈ range (n + 1), (f p * f p * w + 2 * ∑ p' ∈ range p, f p * f p' * w) = (∑ p ∈ range (n + 1), f p) ^ 2 * w
  | succ n ih => rw [sum_range_succ, ih, sum_range_succ, ← sum_mul, ← mul_sum]; /-> ⊢ (∑ p ∈ range n, f p) ^ 2 * w + (f n * f n * w + 2 * ((f n * ∑ i ∈ range n, f i) * w)) = (∑ x ∈ range n, f x + f n) ^ 2 * w -/ ring

namespace Trial
variable (t : Trial)
def K (q : P) (o i : ℕ) : ℝ := ∑ r ∈ range t.nr, t.R.f o r (t.s.S q) * ev2 t.na t.nb 0 0 (t.J i r) (t.s.a q) (t.s.b q)
def psi (q : P) : ℝ := t.K q 0 6 + (1 + t.s.a q) * t.K q 0 0
def Y (o r j k : ℕ) : ℝ := ∑ i ∈ range 7, ∑ m ∈ range 7, ∑ l ∈ range 5, t.W o i m l *
  (t.J i r (j + m) (k + l) + t.J i r (j - m + (m - j)) (k + l) + (t.J i r (j + m) (k - l + (l - k)) + t.J i r (j - m + (m - j)) (k - l + (l - k))))
def term (q : P) (o o' r : ℕ) : ℝ := t.R.f o r (t.s.S q) * ev2 (t.na + 6) (t.nb + 4) 0 0 (t.Y o' r) (t.s.a q) (t.s.b q)

lemma ev6 (r a b) : ev2 t.na t.nb 0 0 (t.J 6 r) a b = t.c0 r / 4 := by
  simp [t.J6, ev2, ite_and, t.na0, t.nb0]; simp [ch_zero, hf]; /-> ⊢ t.c0 r * 2⁻¹ * 2⁻¹ = t.c0 r / 4 -/ ring
lemma supp {i : ℕ} (h : i < 7) (r) : Supp t.na t.nb (t.J i r) := by
  have h1 : Supp t.na t.nb (t.J 1 r) := t.J1 r ▸ (t.J0 r).da
  have h3 : Supp t.na t.nb (t.J 3 r) := t.J3 r ▸ (t.J0 r).db
  interval_cases i
  --> h : 0 < 7  ⊢ Supp t.na t.nb (t.J 0 r)
  exacts [t.J0 r, h1, t.J2 r ▸ h1.da, h3, t.J4 r ▸ h1.db, t.J5 r ▸ h3.db,
    t.J6 r ▸ fun j k h => if_neg (by have := t.na0; have := t.nb0; /-> h✝ : 6 < 7;  j k : ℕ;  h : t.na ≤ j ∨ t.nb ≤ k;  this✝ : 0 < t.na;  this : 0 < t.nb  ⊢ ¬(j = 0 ∧ k = 0) -/ omega)]
lemma term_sum (q o o') : ∑ r ∈ range t.nr, t.term q o o' r = opW t.W o' (t.s.a q) (t.s.b q) (t.K q o) := by
  unfold term Y
  --> ⊢ ∑ r ∈ range t.nr, t.R.f o r (t.s.S q) * ev2 (t.na + 6) (t.nb + 4) 0 0 (fun j k => ∑ i ∈ range 7, ∑ m ∈ range 7, ∑ l ∈ range 5, t.W o' i m l * (t.J i r (j + m) (k + l) + t.J i r (j - m + (m - j)) (k + l) + (t.J i r (j + m) (k - l + (l - k)) + t.J i r (j - m + (m - j)) (k - l + (l - k))))) (t.s.a q) (t.s.b q) = …
  simp only [ev2_sum, ev2_smul, opW, K, mul_sum]
  rw [sum_comm]; refine sum_congr rfl fun i hi => ?_
  --> i : ℕ;  hi : i ∈ range 7  ⊢ (long)
  rw [sum_comm]; refine sum_congr rfl fun m hm => ?_
  --> m : ℕ;  hm : m ∈ range 7  ⊢ (long)
  rw [sum_comm]; refine sum_congr rfl fun l hl => sum_congr rfl fun r _ => ?_
  --> l : ℕ;  hl : l ∈ range 5;  r : ℕ;  x✝ : r ∈ range t.nr
  --> ⊢ t.R.f o r (t.s.S q) * (t.W o' i m l * ev2 (t.na + 6) (t.nb + 4) 0 0 (fun j k => … + …) (t.s.a q) (t.s.b q)) = t.W o' i m l * (4 * Polynomial.eval (t.s.a q) (Polynomial.Chebyshev.T ℝ ↑m) * Polynomial.eval (t.s.b q) (Polynomial.Chebyshev.T ℝ ↑l) * (t.R.f o r (t.s.S q) * ev2 t.na t.nb 0 0 (t.J i r) (t.s.a q) (t.s.b q)))
  rw [mem_range] at hi hm hl
  --> hi : i < 7;  hm : m < 7;  hl : l < 5
  rw [ev2_mul (t.supp hi r) (by omega) (by omega)]; /-> ⊢ t.R.f o r (t.s.S q) * (t.W o' i m l * (… * …)) = t.W o' i m l * (4 * Polynomial.eval (t.s.a q) (Polynomial.Chebyshev.T ℝ ↑m) * Polynomial.eval (t.s.b q) (Polynomial.Chebyshev.T ℝ ↑l) * (t.R.f o r (t.s.S q) * ev2 t.na t.nb 0 0 (t.J i r) (t.s.a q) (t.s.b q))) -/ ring

lemma exists_fn (μ : P) : ∃ ψ : Fn, ψ.v = t.psi ∧ Green μ ψ fun q => t.s.h * t.s.S q * kin μ.1 μ.2.1 μ.2.2 t.s.k (t.s.a q) (t.s.b q) (t.K q) := by
  have := t.s.h0; have := t.s.k0
  --> this✝ : 0 < t.s.h;  this : 0 < t.s.k
  have j (o) (h : o < 2) (i ia ib : ℕ) (e : ∀ r a b, ev2 t.na t.nb 0 0 (t.J ia r) a b = ev2 t.na t.nb 1 0 (t.J i r) a b ∧
      ev2 t.na t.nb 0 0 (t.J ib r) a b = ev2 t.na t.nb 0 1 (t.J i r) a b) :
      ∃ f, t.s.Jet f (t.K · o i) (t.K · (o + 1) i) (t.K · o ia) (t.K · o ib) := by
    simpa only [K, e] using t.s.jet_sum t.R t.nr h fun r => t.s.jet_ev2 t.na t.nb 0 0 (t.J i r)
  have c (o) (h : o < 2) : ∃ f, t.s.Jet f (t.K · o 6) (t.K · (o + 1) 6) (fun _ => 0) (fun _ => 0) := by
    simpa only [K, ev6, mul_zero, sum_const_zero] using t.s.jet_sum t.R t.nr h (v := fun r _ => t.c0 r / 4) (da := fun _ _ => 0) (db := fun _ _ => 0)
      fun r => ⟨.C (t.c0 r / 4), fun q => by simp⟩
  --> c : ∀ o < 2, ∃ f, t.s.Jet f (fun x => t.K x o 6) (fun x => t.K x (o + 1) 6) (fun x => 0) fun x => 0
  obtain ⟨f00, h00⟩ := j 0 (by simp) 0 1 3 (by simp [t.J1, t.J3, ev2_da, ev2_db])
  --> f00 : Fn
  --> h00 : t.s.Jet f00 (fun x => t.K x 0 0) (fun x => t.K x (0 + 1) 0) (fun x => t.K x 0 1) fun x => t.K x 0 3
  obtain ⟨f10, h10⟩ := j 1 (by simp) 0 1 3 (by simp [t.J1, t.J3, ev2_da, ev2_db])
  --> f10 : Fn
  --> h10 : t.s.Jet f10 (fun x => t.K x 1 0) (fun x => t.K x (1 + 1) 0) (fun x => t.K x 1 1) fun x => t.K x 1 3
  obtain ⟨f01, h01⟩ := j 0 (by simp) 1 2 4 (by simp [t.J2, t.J4, ev2_da, ev2_db])
  --> f01 : Fn
  --> h01 : t.s.Jet f01 (fun x => t.K x 0 1) (fun x => t.K x (0 + 1) 1) (fun x => t.K x 0 2) fun x => t.K x 0 4
  obtain ⟨f03, h03⟩ := j 0 (by simp) 3 4 5 fun r a b => ⟨by rw [t.J4, ev2_db, t.J1, ev2_da, t.J3, ev2_db], by rw [t.J5, ev2_db]⟩
  --> f03 : Fn
  --> h03 : t.s.Jet f03 (fun x => t.K x 0 3) (fun x => t.K x (0 + 1) 3) (fun x => t.K x 0 4) fun x => t.K x 0 5
  obtain ⟨f06, h06⟩ := c 0 (by simp); obtain ⟨f16, h16⟩ := c 1 (by simp)
  --> f06 : Fn;  h06 : t.s.Jet f06 (fun x => t.K x 0 6) (fun x => t.K x (0 + 1) 6) (fun x => 0) fun x => 0
  --> f16 : Fn;  h16 : t.s.Jet f16 (fun x => t.K x 1 6) (fun x => t.K x (1 + 1) 6) (fun x => 0) fun x => 0
  obtain ⟨A, hA⟩ := t.s.jet_a; obtain ⟨B, hB⟩ := t.s.jet_b
  --> A : Fn;  hA : t.s.Jet A t.s.a (fun x => 0) (fun x => 1) fun x => 0;  B : Fn
  --> hB : t.s.Jet B t.s.b (fun x => 0) (fun x => 0) fun x => 1
  let T' := f16 + (.C 1 + A) * f10; let p := f00 + (.C 1 + A) * f01
  let gx := .C (1 / 4) * (T' + (.C 1 - A) * p) + .C (1 / 2) * (.C 1 - B) * f03
  let gy := .C (1 / 4) * (T' + (.C 1 - A) * p) - .C (1 / 2) * (.C 1 + B) * f03
  let gz := .C (1 / (2 * t.s.k)) * (T' - (.C 1 + A) * p)
  let x := (.C 1 + A) * (.C 1 + B); let y := (.C 1 + A) * (.C 1 - B); let z := .C t.s.k * (.C 1 - A)
  let flux (m1 m2 m3 : ℝ) (X Y Z x y z gx gy gz : Fn) :=
    .C m1 * (Y + Z) * (x + y + z) * gx + .C m2 * (X + Z) * z * (gx - gz) + .C m3 * (X + Y) * y * (gx - gy)
  refine ⟨f06 + (.C 1 + A) * f00, funext fun q => by fn_simp [h06 q, hA q, h00 q, psi],
    green (flux μ.1 μ.2.1 μ.2.2 .X .Y .Z x y z gx gy gz) (flux μ.2.1 μ.1 μ.2.2 .Y .X .Z y x z gy gx gz)
      (flux μ.2.2 μ.1 μ.2.1 .Z .X .Y z x y gz gx gy) (fun q hq u v w => ?_) fun q hq => ?_⟩
  --> q : P;  hq : q ∈ O;  u v w : ℝ
  --> ⊢ T μ q u v w ((f06 + (Fn.C 1 + A) * f00).x q / q.1) ((f06 + (Fn.C 1 + A) * f00).y q / q.2.1) ((f06 + (Fn.C 1 + A) * f00).z q / q.2.2) = u * q.1 * (flux μ.1 μ.2.1 μ.2.2 Fn.X Fn.Y Fn.Z x y z gx gy gz).v q + v * q.2.1 * (flux μ.2.1 μ.1 μ.2.2 Fn.Y Fn.X Fn.Z y x z gy gx gz).v q + w * q.2.2 * (flux μ.2.2 μ.1 μ.2.1 Fn.Z Fn.X Fn.Y z x y gz gx gy).v q
  all_goals obtain ⟨S, a, b, e1, e2, e3, ex, ey, ez, S0, a1, a2, b1, b2⟩ := t.s.coords hq
  --> S a b : ℝ;  e1 : t.s.S q = S;  e2 : t.s.a q = a;  e3 : t.s.b q = b
  --> ex : q.1 = t.s.h * S * ((1 + a) * (1 + b));  ey : q.2.1 = t.s.h * S * ((1 + a) * (1 - b))
  --> ez : q.2.2 = t.s.h * S * (t.s.k * (1 - a));  S0 : 0 < S;  a1 : 0 < 1 + a;  a2 : 0 < 1 - a
  --> b1 : 0 < 1 + b;  b2 : 0 < 1 - b
  · have e : (f06 + (.C 1 + A) * f00).x q / q.1 = gx.v q / (t.s.h * S) ∧ (f06 + (.C 1 + A) * f00).y q / q.2.1 = gy.v q / (t.s.h * S) ∧
        (f06 + (.C 1 + A) * f00).z q / q.2.2 = gz.v q / (t.s.h * S) := by
      fn_simp [gx, gy, gz, T', p, h06 q, h16 q, hA q, hB q, h00 q, h10 q, h01 q, h03 q, e2, e3, ex, ey, ez]
      refine ⟨?_, ?_, ?_⟩ <;> field_simp <;> ring
    rw [e.1, e.2.1, e.2.2]
    --> ⊢ T μ q u v w (gx.v q / (t.s.h * S)) (gy.v q / (t.s.h * S)) (gz.v q / (t.s.h * S)) = …
    fn_simp [flux, x, y, z, hA q, hB q, T, sm, e2, e3, ex, ey, ez]
    generalize (1 + a) * (1 + b) = x, (1 + a) * (1 - b) = y, t.s.k * (1 - a) = z
    --> x y z : ℝ  ⊢ (long)
    field_simp; ring
  --> S a b : ℝ;  e1 : t.s.S q = S;  e2 : t.s.a q = a;  e3 : t.s.b q = b
  --> ex : q.1 = t.s.h * S * ((1 + a) * (1 + b));  ey : q.2.1 = t.s.h * S * ((1 + a) * (1 - b))
  --> ez : q.2.2 = t.s.h * S * (t.s.k * (1 - a));  S0 : 0 < S;  a1 : 0 < 1 + a;  a2 : 0 < 1 - a
  --> b1 : 0 < 1 + b;  b2 : 0 < 1 - b
  --> ⊢ t.s.h * t.s.S q * kin μ.1 μ.2.1 μ.2.2 t.s.k (t.s.a q) (t.s.b q) (t.K q) = -(… + (flux μ.1 μ.2.1 μ.2.2 Fn.X Fn.Y Fn.Z x y z gx gy gz).x q + … + (flux μ.2.1 μ.1 μ.2.2 Fn.Y Fn.X Fn.Z y x z gy gx gz).y q + … + (flux μ.2.2 μ.1 μ.2.1 Fn.Z Fn.X Fn.Y z x y gz gx gy).z q)
  · fn_simp [flux, x, y, z, gx, gy, gz, T', p, h16 q, hA q, hB q, h00 q, h10 q, h01 q, h03 q, e1, e2, e3, ex, ey, ez, kin, divg, Nat.reduceAdd]
    ring

def en (o : ℕ) : ℝ := ∑ r ∈ range t.nr, ∑ r' ∈ range t.nr, t.R.G 4 r' o r * ∑ j ∈ range (t.na + 6), ∑ k ∈ range (t.nb + 4),
  t.Y o r j k * ∑ j' ∈ range (t.na + 6), gl j j' * ∑ k' ∈ range (t.nb + 4), gl k k' * t.Y 5 r' j' k'
def pair (o r o' r' : ℕ) : ℝ :=
  t.R.G o r o' r' * ∑ j ∈ range (t.na + 6), hf j * ∑ k ∈ range (t.nb + 4), hf k * (t.Y o r j k * t.Y o' r' j k)
def var : ℝ := ∑ p ∈ range (5 * t.nr), (t.pair (p / t.nr) (p % t.nr) (p / t.nr) (p % t.nr) +
  2 * ∑ p' ∈ range p, t.pair (p / t.nr) (p % t.nr) (p' / t.nr) (p' % t.nr))

lemma hi_en (o) : HI (fun q => (∑ r ∈ range t.nr, t.term q o o r) * (∑ r ∈ range t.nr, t.term q 4 5 r) * (t.s.S q / t.s.jac q)) (t.en o) :=
  (HI.sum fun r _ => HI.sum fun r' _ => t.s.bilinear (t.R.ip 4 r' o r).symm gram_flat _ _ (t.Y o r) (t.Y 5 r')).congr
    (fun q _ => by rw [sum_mul_sum]; simp only [sum_mul, term, mul_one]) rfl
lemma hi_pair (o r o' r') : HI (fun q => t.term q o o r * t.term q o' o' r' * t.s.cw q) (Real.pi ^ 2 / 4 * t.pair o r o' r') :=
  (t.s.bilinear (t.R.ip o r o' r') gram_cheb (t.na + 6) (t.nb + 4) (t.Y o r) (t.Y o' r')).congr (fun _ _ => rfl) (by
    --> ⊢ t.R.G o r o' r' * ∑ j ∈ range (t.na + 6), ∑ k ∈ range (t.nb + 4), t.Y o r j k * ∑ j' ∈ range (t.na + 6), (if j = j' then Real.pi / 2 * hf j else 0) * ∑ k' ∈ range (t.nb + 4), (if k = k' then Real.pi / 2 * hf k else 0) * t.Y o' r' j' k' = Real.pi ^ 2 / 4 * t.pair o r o' r'
    simp only [ite_mul, zero_mul, sum_ite_eq]; simp only [pair, mul_sum]
    --> ⊢ ∑ x ∈ range (t.na + 6), ∑ i ∈ range (t.nb + 4), t.R.G o r o' r' * (t.Y o r x i * if x ∈ range (t.na + 6) then Real.pi / 2 * hf x * if i ∈ range (t.nb + 4) then Real.pi / 2 * hf i * t.Y o' r' x i else 0 else 0) = ∑ x ∈ range (t.na + 6), ∑ i ∈ range (t.nb + 4), Real.pi ^ 2 / 4 * (t.R.G o r o' r' * (hf x * (hf i * (t.Y o r x i * t.Y o' r' x i))))
    exact sum_congr rfl fun j hj => sum_congr rfl fun k hk => by rw [if_pos hj, if_pos hk]; /-> j : ℕ;  hj : j ∈ range (t.na + 6);  k : ℕ;  hk : k ∈ range (t.nb + 4)  ⊢ t.R.G o r o' r' * (t.Y o r j k * (Real.pi / 2 * hf j * (Real.pi / 2 * hf k * t.Y o' r' j k))) = Real.pi ^ 2 / 4 * (t.R.G o r o' r' * (hf j * (hf k * (t.Y o r j k * t.Y o' r' j k)))) -/ ring)
lemma hi_var : HI (fun q => (∑ o ∈ range 5, ∑ r ∈ range t.nr, t.term q o o r) ^ 2 * t.s.cw q) (Real.pi ^ 2 / 4 * t.var) :=
  (HI.sum (n := 5 * t.nr) fun p _ => (t.hi_pair (p / t.nr) (p % t.nr) (p / t.nr) (p % t.nr)).add
    ((HI.sum (n := p) fun p' _ => t.hi_pair (p / t.nr) (p % t.nr) (p' / t.nr) (p' % t.nr)).mul 2)).congr
    (fun q _ => by rw [sq_tri _ fun p => t.term q (p / t.nr) (p / t.nr) (p % t.nr), sum_flat 5 t.nr fun o r => t.term q o o r])
    (by rw [var, mul_sum]; /-> ⊢ ∑ i ∈ range (5 * t.nr), (Real.pi ^ 2 / 4 * t.pair (i / t.nr) (i % t.nr) (i / t.nr) (i % t.nr) + 2 * ∑ i_1 ∈ range i, Real.pi ^ 2 / 4 * t.pair (i / t.nr) (i % t.nr) (i_1 / t.nr) (i_1 % t.nr)) = ∑ i ∈ range (5 * t.nr), Real.pi ^ 2 / 4 * (t.pair (i / t.nr) (i % t.nr) (i / t.nr) (i % t.nr) + 2 * ∑ p' ∈ range i, t.pair (i / t.nr) (i % t.nr) (p' / t.nr) (p' % t.nr)) -/ exact sum_congr rfl fun _ _ => by rw [← mul_sum]; /-> x✝¹ : ℕ;  x✝ : x✝¹ ∈ range (5 * t.nr)  ⊢ Real.pi ^ 2 / 4 * t.pair (x✝¹ / t.nr) (x✝¹ % t.nr) (x✝¹ / t.nr) (x✝¹ % t.nr) + 2 * (Real.pi ^ 2 / 4 * ∑ i ∈ range x✝¹, t.pair (x✝¹ / t.nr) (x✝¹ % t.nr) (i / t.nr) (i % t.nr)) = Real.pi ^ 2 / 4 * (t.pair (x✝¹ / t.nr) (x✝¹ % t.nr) (x✝¹ / t.nr) (x✝¹ % t.nr) + 2 * ∑ p' ∈ range x✝¹, t.pair (x✝¹ / t.nr) (x✝¹ % t.nr) (p' / t.nr) (p' % t.nr)) -/ ring)

lemma psi_out {q : P} (h : 1 ≤ t.s.S q) : t.psi q = 0 := by simp [psi, K, t.R.out _ h]

/-- The norm, the energy and a bound on the variance. -/
theorem integrals {μ : P} {Z γ : ℝ} (tab : IsTable μ Z t.s.h t.s.k t.W) (Z0 : 0 < Z) (E0 : t.R.E < 0) (γ0 : 0 < γ) (hγ : γ ^ 2 ≤ 12 * (2 * t.s.k - 1)) :
    ∃ (ψ : Fn) (K D : P → ℝ), ψ.v = t.psi ∧ Green μ ψ K ∧ Cpt ψ.v ∧
      HI (fun q => wt q * ψ.v q ^ 2) (4 * t.s.h ^ 4 * t.s.k / (Z * t.R.E ^ 2) * t.en 4) ∧
      HI (fun q => ψ.v q * (K q + vw t.R.E q * ψ.v q)) (4 * t.s.h ^ 4 * t.s.k / (Z * -t.R.E) * ∑ o ∈ range 5, t.en o) ∧
      HI D (2 * t.s.k * t.s.h ^ 2 / (γ * Z ^ 2) * (Real.pi ^ 2 / 4 * t.var)) ∧ ∀ q ∈ O, (K q + vw t.R.E q * ψ.v q) ^ 2 ≤ wt q * D q := by
  obtain ⟨ψ, e, gr⟩ := t.exists_fn μ
  --> ψ : Fn;  e : ψ.v = t.psi
  --> gr : Green μ ψ fun q => t.s.h * t.s.S q * kin μ.1 μ.2.1 μ.2.2 t.s.k (t.s.a q) (t.s.b q) (t.K q)
  have := t.s.h0; have := t.s.k0; have := E0.ne
  --> this✝¹ : 0 < t.s.h;  this✝ : 0 < t.s.k;  this : t.R.E ≠ 0
  have k3 (q i) : t.K q 3 i = t.s.S q * t.K q 0 i := by simp only [K, t.R.f3, mul_sum, mul_assoc]
  have k4 (q i) : t.K q 4 i = -t.R.E * t.s.S q ^ 2 * t.K q 0 i := by simp only [K, t.R.f4, mul_sum, mul_assoc]
  have res (q) (hq : q ∈ O) : t.s.h * t.s.S q * kin μ.1 μ.2.1 μ.2.2 t.s.k (t.s.a q) (t.s.b q) (t.K q) + vw t.R.E q * ψ.v q
      = t.s.h * t.s.S q / Z * ∑ o ∈ range 5, ∑ r ∈ range t.nr, t.term q o o r := by
    obtain ⟨S, a, b, e1, e2, e3, ex, ey, ez, -⟩ := t.s.coords hq
    --> S a b : ℝ;  e1 : t.s.S q = S;  e2 : t.s.a q = a;  e3 : t.s.b q = b
    --> ex : q.1 = t.s.h * S * ((1 + a) * (1 + b));  ey : q.2.1 = t.s.h * S * ((1 + a) * (1 - b))
    --> ez : q.2.2 = t.s.h * S * (t.s.k * (1 - a))
    simp only [term_sum, sum_range_succ, sum_range_zero, zero_add, tab _ _ (t.K q), k3, k4, e, psi, vw, wt, e1, e2, e3, ex, ey, ez]
    field_simp; ring
  refine ⟨ψ, _, _, e, gr, ⟨4 * t.s.h * t.s.k, fun q hq h => e ▸ t.psi_out ?_⟩, ((t.hi_en 4).mul _).congr (fun q hq => ?_) rfl,
    ((HI.sum fun o _ => t.hi_en o).mul _).congr (fun q hq => ?_) rfl, t.hi_var.mul _, fun q hq => ?_⟩
  --> q : P;  hq : q ∈ O;  h : 4 * t.s.h * t.s.k < sm q  ⊢ 1 ≤ t.s.S q
  · exact le_of_mul_le_mul_left (a := 4 * t.s.h * t.s.k) (by linarith [t.s.sm_le (add_pos hq.1 hq.2.1).le hq.2.2.le]) (by positivity)
  --> q : P;  hq : q ∈ O
  --> ⊢ … * (((∑ r ∈ range t.nr, t.term q 4 4 r) * ∑ r ∈ range t.nr, t.term q 4 5 r) * (t.s.S q / t.s.jac q)) = wt q * ψ.v q ^ 2
  · obtain ⟨S, a, b, e1, e2, e3, ex, ey, ez, S0, a1, -⟩ := t.s.coords hq
    --> S a b : ℝ;  e1 : t.s.S q = S;  e2 : t.s.a q = a;  e3 : t.s.b q = b
    --> ex : q.1 = t.s.h * S * ((1 + a) * (1 + b));  ey : q.2.1 = t.s.h * S * ((1 + a) * (1 - b))
    --> ez : q.2.2 = t.s.h * S * (t.s.k * (1 - a));  S0 : 0 < S;  a1 : 0 < 1 + a
    simp only [term_sum, tab _ _ (t.K q), k4, e, psi, wt, Sc.jac, e1, e2, e3, ex, ey, ez]
    field_simp; /-> ⊢ 2 * ((1 + a) * (1 + b) + t.s.k * (1 - a)) * ((1 + a) * (1 - b) + t.s.k * (1 - a)) * (-t.K q 0 6 + -((1 + a) * t.K q 0 0)) ^ 2 = ((1 + a) * (1 + b) + t.s.k * (1 - a)) * ((1 + a) * (1 - b) + t.s.k * (1 - a)) * (1 + b + (1 - b)) * (t.K q 0 6 + (1 + a) * t.K q 0 0) ^ 2 -/ ring
  --> q : P;  hq : q ∈ O
  --> ⊢ … * ∑ i ∈ range 5, ((∑ r ∈ range t.nr, t.term q i i r) * ∑ r ∈ range t.nr, t.term q 4 5 r) * (t.s.S q / t.s.jac q) = ψ.v q * (t.s.h * t.s.S q * kin μ.1 μ.2.1 μ.2.2 t.s.k (t.s.a q) (t.s.b q) (t.K q) + vw t.R.E q * ψ.v q)
  · rw [res q hq, ← sum_mul, ← sum_mul, t.term_sum q 4 5]
    --> ⊢ … * ((∑ i ∈ range 5, ∑ r ∈ range t.nr, t.term q i i r) * opW t.W 5 (t.s.a q) (t.s.b q) (t.K q 4) * (t.s.S q / t.s.jac q)) = ψ.v q * (t.s.h * t.s.S q / Z * ∑ o ∈ range 5, ∑ r ∈ range t.nr, t.term q o o r)
    obtain ⟨S, a, b, e1, e2, e3, ex, ey, ez, S0, a1, -⟩ := t.s.coords hq
    --> S a b : ℝ;  e1 : t.s.S q = S;  e2 : t.s.a q = a;  e3 : t.s.b q = b
    --> ex : q.1 = t.s.h * S * ((1 + a) * (1 + b));  ey : q.2.1 = t.s.h * S * ((1 + a) * (1 - b))
    --> ez : q.2.2 = t.s.h * S * (t.s.k * (1 - a));  S0 : 0 < S;  a1 : 0 < 1 + a
    simp only [tab _ _ (t.K q), k4, e, psi, Sc.jac, e1, e2]
    --> ⊢ … * (… * ((1 + a) * (-t.R.E * S ^ 2 * t.K q 0 6 + (1 + a) * (-t.R.E * S ^ 2 * t.K q 0 0))) * (S / (4 * t.s.h ^ 3 * t.s.k * S ^ 2 * (1 + a)))) = (t.K q 0 6 + (1 + a) * t.K q 0 0) * (t.s.h * S / Z * ∑ i ∈ range 5, ∑ r ∈ range t.nr, t.term q i i r)
    field_simp; /-> ⊢ -(… * (-t.K q 0 6 + -((1 + a) * t.K q 0 0))) = (∑ i ∈ range 5, ∑ r ∈ range t.nr, t.term q i i r) * (t.K q 0 6 + (1 + a) * t.K q 0 0) -/ ring
  --> q : P;  hq : q ∈ O
  --> ⊢ (t.s.h * t.s.S q * kin μ.1 μ.2.1 μ.2.2 t.s.k (t.s.a q) (t.s.b q) (t.K q) + vw t.R.E q * ψ.v q) ^ 2 ≤ wt q * (2 * t.s.k * t.s.h ^ 2 / (γ * Z ^ 2) * ((∑ o ∈ range 5, ∑ r ∈ range t.nr, t.term q o o r) ^ 2 * t.s.cw q))
  · rw [res q hq]
    --> ⊢ (t.s.h * t.s.S q / Z * ∑ o ∈ range 5, ∑ r ∈ range t.nr, t.term q o o r) ^ 2 ≤ …
    generalize ∑ o ∈ range 5, ∑ r ∈ range t.nr, t.term q o o r = Y
    --> Y : ℝ
    --> ⊢ (t.s.h * t.s.S q / Z * Y) ^ 2 ≤ wt q * (2 * t.s.k * t.s.h ^ 2 / (γ * Z ^ 2) * (Y ^ 2 * t.s.cw q))
    have := mul_le_mul_of_nonneg_left (t.s.cw_ge hγ hq) (a := t.s.h ^ 2 * Y ^ 2 / (γ * Z ^ 2)) (by positivity)
    --> this : t.s.h ^ 2 * Y ^ 2 / (γ * Z ^ 2) * (γ * t.s.S q ^ 2) ≤ t.s.h ^ 2 * Y ^ 2 / (γ * Z ^ 2) * (2 * t.s.k * (wt q * t.s.cw q))
    exact le_trans (le_of_eq (by field_simp)) (this.trans_eq (by field_simp))

lemma T_le {μ q : P} (hμ : μ ∈ O) (hq : q ∈ O) (a b c : ℝ) :
    T μ q a b c a b c ≤ (μ.1 + μ.2.1 + μ.2.2) * wt q * (2 * (a ^ 2 + b ^ 2 + c ^ 2)) := by
  have := sm_pos hq; obtain ⟨_, _, _⟩ := mem_O.1 hμ; obtain ⟨_, _, _⟩ := mem_O.1 hq
  --> this : 0 < sm q;  left✝³ : 0 < μ.1;  left✝² : 0 < μ.2.1;  right✝¹ : 0 < μ.2.2;  left✝¹ : 0 < q.1
  --> left✝ : 0 < q.2.1;  right✝ : 0 < q.2.2
  obtain ⟨M, hM⟩ : ∃ M, M = 2 * (a ^ 2 + b ^ 2 + c ^ 2) := ⟨_, rfl⟩
  obtain ⟨h1, h2, h3, h4, h5, h6⟩ : a * a ≤ M ∧ b * b ≤ M ∧ c * c ≤ M ∧ (b - c) * (b - c) ≤ M ∧ (a - c) * (a - c) ≤ M ∧ (a - b) * (a - b) ≤ M := by
    refine ⟨?_, ?_, ?_, ?_, ?_, ?_⟩ <;> linarith [sq_nonneg a, sq_nonneg b, sq_nonneg c, sq_nonneg (a + b), sq_nonneg (a + c), sq_nonneg (b + c)]
  grw [T, ← hM, h1, h2, h3, h4, h5, h6]; apply le_of_eq; unfold wt sm; /-> ⊢ μ.1 * (q.2.1 + q.2.2) * ((q.1 + q.2.1 + q.2.2) * q.1 * M + q.2.1 * q.2.2 * M) + μ.2.1 * (q.1 + q.2.2) * ((q.1 + q.2.1 + q.2.2) * q.2.1 * M + q.1 * q.2.2 * M) + μ.2.2 * (q.1 + q.2.1) * ((q.1 + q.2.1 + q.2.2) * q.2.2 * M + q.1 * q.2.1 * M) = (μ.1 + μ.2.1 + μ.2.2) * ((q.1 + q.2.1) * (q.1 + q.2.2) * (q.2.1 + q.2.2)) * M -/ ring

/-- The variational principle for the trial function. -/
theorem variational {m : Fin 3 → ℝ} (hm : ∀ i, 0 < m i) {E : ℝ} (H : EnergyAtLeast 3 m ![1, 1, -1] E) {ψ : Fn} (hψ : Adm (muOf m) ψ)
    (e : ψ.v = t.psi) : 0 ≤ Q (muOf m) E ψ := by
  have := t.s.h0; have := t.s.k0
  --> this✝ : 0 < t.s.h;  this : 0 < t.s.k
  let κ : Fn := (.X + .Y) * (.X + .Z) * (.Y + .Z) * (.C 1 - (.C (1 / (4 * t.s.h)) * (.X + .Y) + .C (1 / (2 * t.s.h * t.s.k)) * .Z))
  have κv : κ.v = fun q => wt q * (1 - t.s.S q) := rfl
  have sS : ContDiff ℝ (⊤ : ℕ∞) t.s.S := by unfold Sc.S; /-> ⊢ ContDiff ℝ ↑⊤ fun q => 1 / (4 * t.s.h) * (q.1 + q.2.1) + 1 / (2 * t.s.h * t.s.k) * q.2.2 -/ fun_prop
  obtain ⟨f, bf, hf'⟩ : ∃ f, Bd f ∧ ∀ q, t.psi q = (1 - t.s.S q) ^ 2 * f q := by
    choose g cg hg using t.R.factor
    --> g : ℕ → ℝ → ℝ;  cg : ∀ (r : ℕ), Continuous (g r)
    --> hg : ∀ (r : ℕ) (S : ℝ), t.R.f 0 r S = (1 - S) ^ 2 * g r S
    have ex (i : ℕ) : ∃ f, Bd f ∧ ∀ q, t.K q 0 i = (1 - t.s.S q) ^ 2 * f q :=
      ⟨fun q => ∑ r ∈ range t.nr, g r (t.s.S q) * ev2 t.na t.nb 0 0 (t.J i r) (t.s.a q) (t.s.b q),
        .sum (fun r => (t.s.bS.comp (cg r)).mul (t.s.ba.comp2 t.s.bb (φ := fun p => ev2 t.na t.nb 0 0 (t.J i r) p.1 p.2) (by unfold ev2; fun_prop))) _,
        fun q => by simp only [K, hg, mul_sum, mul_assoc]⟩
    choose f bf hf using ex
    --> f : ℕ → P → ℝ;  bf : ∀ (i : ℕ), Bd (f i)
    --> hf : ∀ (i : ℕ) (q : P), t.K q 0 i = (1 - t.s.S q) ^ 2 * f i q
    exact ⟨fun q => f 6 q + (1 + t.s.a q) * f 0 q, (bf 6).add (((Bd.const 1).add t.s.ba).mul (bf 0)), fun q => by simp only [psi, hf]; /-> q : P  ⊢ (1 - t.s.S q) ^ 2 * f 6 q + (1 + t.s.a q) * ((1 - t.s.S q) ^ 2 * f 0 q) = (1 - t.s.S q) ^ 2 * (f 6 q + (1 + t.s.a q) * f 0 q) -/ ring⟩
  obtain ⟨g, bg, hg⟩ : ∃ g, Bd g ∧ ∀ q ∈ O, TT (muOf m) κ κ q ≤ wt q * t.s.S q ^ 2 * g q := by
    let u (q : P) (r s c : ℝ) := (r + s) * (1 - t.s.S q) - r * s * c
    refine ⟨fun q => ((muOf m).1 + (muOf m).2.1 + (muOf m).2.2) * 2 * (4 * t.s.h * t.s.k) ^ 2 * (u q (q.1 + q.2.1) (q.1 + q.2.2) (1 / (4 * t.s.h)) ^ 2 +
      u q (q.1 + q.2.1) (q.2.1 + q.2.2) (1 / (4 * t.s.h)) ^ 2 + u q (q.1 + q.2.2) (q.2.1 + q.2.2) (1 / (2 * t.s.h * t.s.k)) ^ 2),
      .cont (by simp only [u]; fun_prop), fun q hq => ?_⟩
    --> q : P;  hq : q ∈ O
    --> ⊢ TT (muOf m) κ κ q ≤ wt q * t.s.S q ^ 2 * (fun q => ((muOf m).1 + (muOf m).2.1 + (muOf m).2.2) * 2 * (4 * t.s.h * t.s.k) ^ 2 * (u q (q.1 + q.2.1) (q.1 + q.2.2) (1 / (4 * t.s.h)) ^ 2 + u q (q.1 + q.2.1) (q.2.1 + q.2.2) (1 / (4 * t.s.h)) ^ 2 + u q (q.1 + q.2.2) (q.2.1 + q.2.2) (1 / (2 * t.s.h * t.s.k)) ^ 2)) q
    obtain ⟨_, _, _⟩ := mem_O.1 (muOf_pos hm); obtain ⟨x, y, z⟩ := mem_O.1 hq
    --> left✝¹ : 0 < (muOf m).1;  left✝ : 0 < (muOf m).2.1;  right✝ : 0 < (muOf m).2.2;  x : 0 < q.1
    --> y : 0 < q.2.1;  z : 0 < q.2.2
    have e : κ.x q / q.1 = (q.2.1 + q.2.2) * u q (q.1 + q.2.1) (q.1 + q.2.2) (1 / (4 * t.s.h)) ∧
        κ.y q / q.2.1 = (q.1 + q.2.2) * u q (q.1 + q.2.1) (q.2.1 + q.2.2) (1 / (4 * t.s.h)) ∧
        κ.z q / q.2.2 = (q.1 + q.2.1) * u q (q.1 + q.2.2) (q.2.1 + q.2.2) (1 / (2 * t.s.h * t.s.k)) := by
      fn_simp [κ, u, Sc.S]; refine ⟨?_, ?_, ?_⟩ <;> rw [div_eq_iff (by positivity)] <;> ring
    have le := t.s.sm_le (add_pos x y).le z.le
    --> le : sm q ≤ 4 * t.s.h * t.s.k * t.s.S q
    refine (T_le (muOf_pos hm) hq ..).trans ?_
    --> ⊢ … * wt q * (2 * ((κ.x q / q.1) ^ 2 + (κ.y q / q.2.1) ^ 2 + (κ.z q / q.2.2) ^ 2)) ≤ wt q * t.s.S q ^ 2 * (fun q => ((muOf m).1 + (muOf m).2.1 + (muOf m).2.2) * 2 * (4 * t.s.h * t.s.k) ^ 2 * …) q
    simp only [e, mul_pow _ (u ..)]
    --> ⊢ … * (2 * ((q.2.1 + q.2.2) ^ 2 * … + (q.1 + q.2.2) ^ 2 * … + (q.1 + q.2.1) ^ 2 * …)) ≤ wt q * t.s.S q ^ 2 * (((muOf m).1 + (muOf m).2.1 + (muOf m).2.2) * 2 * (4 * t.s.h * t.s.k) ^ 2 * (u q (q.1 + q.2.1) (q.1 + q.2.2) (1 / (4 * t.s.h)) ^ 2 + u q (q.1 + q.2.1) (q.2.1 + q.2.2) (1 / (4 * t.s.h)) ^ 2 + u q (q.1 + q.2.2) (q.2.1 + q.2.2) (1 / (2 * t.s.h * t.s.k)) ^ 2))
    generalize u q (q.1 + q.2.1) (q.1 + q.2.2) _ = u1, u q (q.1 + q.2.1) (q.2.1 + q.2.2) _ = u2, u q (q.1 + q.2.2) (q.2.1 + q.2.2) _ = u3
    --> u1 u2 u3 : ℝ
    --> ⊢ … * (2 * ((q.2.1 + q.2.2) ^ 2 * u1 ^ 2 + (q.1 + q.2.2) ^ 2 * u2 ^ 2 + (q.1 + q.2.1) ^ 2 * u3 ^ 2)) ≤ wt q * t.s.S q ^ 2 * (… * (u1 ^ 2 + u2 ^ 2 + u3 ^ 2))
    unfold sm at le; have := wt_pos hq
    --> le : q.1 + q.2.1 + q.2.2 ≤ 4 * t.s.h * t.s.k * t.s.S q;  this : 0 < wt q
    grw [show q.2.1 + q.2.2 ≤ 4 * t.s.h * t.s.k * t.s.S q by linarith, show q.1 + q.2.2 ≤ 4 * t.s.h * t.s.k * t.s.S q by linarith,
      show q.1 + q.2.1 ≤ 4 * t.s.h * t.s.k * t.s.S q by linarith]
    --> ⊢ … * (2 * ((4 * t.s.h * t.s.k * t.s.S q) ^ 2 * u1 ^ 2 + (4 * t.s.h * t.s.k * t.s.S q) ^ 2 * u2 ^ 2 + (4 * t.s.h * t.s.k * t.s.S q) ^ 2 * u3 ^ 2)) ≤ …
    exact le_of_eq (by ring)
  obtain ⟨C, hC⟩ := ((bf.pow 2).mul bg).2 (4 * t.s.h * t.s.k)
  --> C : ℝ;  hC : ∀ q ∈ O, sm q ≤ 4 * t.s.h * t.s.k → |(fun q => f q ^ 2 * g q) q| ≤ C
  refine upper hm H hψ κ (by rw [κv]; unfold wt; fun_prop) (4 * t.s.h * t.s.k) (fun x h => ?_) (fun q hq h => ?_)
    ((t.s.product (bas_int le_rfl le_rfl one_ne_zero 1) (gram_cheb 0 0) (gram_cheb 0 0)).mul (32 * t.s.k * C)).1 fun q hq h => ?_
  --> x : Conf;  h : 0 < κ.v (peri x)
  --> ⊢ wt (peri x) ≠ 0 ∧ ContDiffAt ℝ (↑⊤) ψ.v (peri x) ∧ sm (peri x) ≤ 4 * t.s.h * t.s.k
  all_goals simp only [κv] at h ⊢
  --> h : 0 < wt (peri x) * (1 - t.s.S (peri x))
  · obtain ⟨a, b, c⟩ := dists x
    --> a : ‖x 0 - x 1‖ = (peri x).1 + (peri x).2.1;  b : ‖x 0 - x 2‖ = (peri x).1 + (peri x).2.2
    --> c : ‖x 1 - x 2‖ = (peri x).2.1 + (peri x).2.2
    have w0 : 0 ≤ wt (peri x) := by rw [wt, ← a, ← b, ← c]; /-> ⊢ 0 ≤ ‖x 0 - x 1‖ * ‖x 0 - x 2‖ * ‖x 1 - x 2‖ -/ positivity
    have w1 := left_ne_zero_of_mul h.ne'
    --> w1 : wt (peri x) ≠ 0
    have S1 : t.s.S (peri x) < 1 := sub_pos.1 (pos_of_mul_pos_right h w0)
    have r0 : 0 < (peri x).1 + (peri x).2.1 := lt_of_le_of_ne' (a ▸ norm_nonneg _) (left_ne_zero_of_mul (left_ne_zero_of_mul w1))
    have z0 : 0 ≤ (peri x).2.2 := by linarith [norm_sub_le_norm_sub_add_norm_sub (x 0) (x 2) (x 1), norm_sub_rev (x 2) (x 1)]
    have S0 : 0 < t.s.S (peri x) := by unfold Sc.S; /-> ⊢ 0 < 1 / (4 * t.s.h) * ((peri x).1 + (peri x).2.1) + 1 / (2 * t.s.h * t.s.k) * (peri x).2.2 -/ positivity
    refine ⟨w1, ?_, (t.s.sm_le r0.le z0).trans (mul_le_of_le_one_right (by positivity) S1.le)⟩
    --> ⊢ ContDiffAt ℝ (↑⊤) ψ.v (peri x)
    have sa : ContDiffAt ℝ (⊤ : ℕ∞) t.s.a (peri x) := (ContDiffAt.div (by fun_prop) (by fun_prop) (by positivity)).sub contDiffAt_const
    have sb : ContDiffAt ℝ (⊤ : ℕ∞) t.s.b (peri x) := ContDiffAt.div (by fun_prop) (by fun_prop) r0.ne'
    have k (i) : ContDiffAt ℝ (⊤ : ℕ∞) (t.K · 0 i) (peri x) := .sum fun r _ => ((t.R.smooth r S0 S1).comp _ sS.contDiffAt).mul
      (.sum fun j _ => .mul (.sum fun k _ => contDiffAt_const.mul ((ch_smooth ..).contDiffAt.comp _ sb)) ((ch_smooth ..).contDiffAt.comp _ sa))
    rw [e]; /-> ⊢ ContDiffAt ℝ (↑⊤) t.psi (peri x) -/ exact (k 6).add ((contDiffAt_const.add sa).mul (k 0))
  --> q : P;  hq : q ∈ O;  h : wt q * (1 - t.s.S q) ≤ 0  ⊢ ψ.v q = 0
  · rw [e]; /-> ⊢ t.psi q = 0 -/ exact t.psi_out (by nlinarith [wt_pos hq])
  --> q : P;  hq : q ∈ O;  h : 0 < wt q * (1 - t.s.S q)
  --> ⊢ ψ.v q ^ 2 * TT (muOf m) κ κ q ≤ (wt q * (1 - t.s.S q)) ^ 2 * (32 * t.s.k * C * (bas 0 1 (t.s.S q) * bas 0 1 (t.s.S q) * t.s.S q * (ch 0 0 (t.s.a q) * ch 0 0 (t.s.a q) * (√(1 - t.s.a q ^ 2))⁻¹ * (ch 0 0 (t.s.b q) * ch 0 0 (t.s.b q) * (√(1 - t.s.b q ^ 2))⁻¹)) / t.s.jac q))
  · have w0 := wt_pos hq
    --> w0 : 0 < wt q
    have S1 : t.s.S q < 1 := sub_pos.1 (pos_of_mul_pos_right h w0.le)
    have a := hC q hq ((t.s.sm_le (add_pos hq.1 hq.2.1).le hq.2.2.le).trans (mul_le_of_le_one_right (by positivity) S1.le))
    --> a : |(fun q => f q ^ 2 * g q) q| ≤ C
    have b := t.s.cw_ge (γ := 1) (by linarith [t.s.k1]) hq
    --> b : 1 * t.s.S q ^ 2 ≤ 2 * t.s.k * (wt q * t.s.cw q)
    have c := mul_le_mul_of_nonneg_left (mul_le_mul ((le_abs_self _).trans a) b (by positivity) ((abs_nonneg _).trans a))
      (a := wt q * (1 - t.s.S q) ^ 4) (by positivity)
    --> c : wt q * (1 - t.s.S q) ^ 4 * ((fun q => f q ^ 2 * g q) q * (1 * t.s.S q ^ 2)) ≤ wt q * (1 - t.s.S q) ^ 4 * (C * (2 * t.s.k * (wt q * t.s.cw q)))
    grw [hg q hq]
    --> ⊢ ψ.v q ^ 2 * (wt q * t.s.S q ^ 2 * g q) ≤ …
    refine le_trans (le_of_eq (by rw [e, hf']; ring)) (c.trans_eq ?_)
    --> ⊢ wt q * (1 - t.s.S q) ^ 4 * (C * (2 * t.s.k * (wt q * t.s.cw q))) = …
    simp [Sc.cw, bas, S1.le, ch_zero, hf]; /-> ⊢ wt q * (1 - t.s.S q) ^ 4 * (C * (2 * t.s.k * (wt q * (t.s.S q * (√(1 - t.s.a q ^ 2))⁻¹ * (√(1 - t.s.b q ^ 2))⁻¹ / t.s.jac q)))) = (wt q * (1 - t.s.S q)) ^ 2 * (32 * t.s.k * C * ((1 - t.s.S q) * (1 - t.s.S q) * t.s.S q * (2⁻¹ * 2⁻¹ * (√(1 - t.s.a q ^ 2))⁻¹ * (2⁻¹ * 2⁻¹ * (√(1 - t.s.b q ^ 2))⁻¹)) / t.s.jac q)) -/ ring
end Trial

end TB
end

/-! ## The numerical facts about the trial function -/
noncomputable section
namespace TB
open Finset

lemma short_eq (x b) : Numerics.short x b = x := add_sub_cancel_right x b
lemma skip_zero (w x : ℝ) : (if w = 0 then 0 else w * x) = w * x := by split_ifs with h <;> simp [h]

lemma T_values (x : ℝ) : let T (n : ℕ) := (Polynomial.Chebyshev.T ℝ n).eval x
    T 0 = 1 ∧ T 1 = x ∧ T 2 = 2 * x ^ 2 - 1 ∧ T 3 = 4 * x ^ 3 - 3 * x ∧ T 4 = 8 * x ^ 4 - 8 * x ^ 2 + 1 ∧
      T 5 = 16 * x ^ 5 - 20 * x ^ 3 + 5 * x ∧ T 6 = 32 * x ^ 6 - 48 * x ^ 4 + 18 * x ^ 2 - 1 := by
  intro T
  --> T : ℕ → ℝ
  --> ⊢ T 0 = 1 ∧ T 1 = x ∧ T 2 = 2 * x ^ 2 - 1 ∧ T 3 = 4 * x ^ 3 - 3 * x ∧ T 4 = 8 * x ^ 4 - 8 * x ^ 2 + 1 ∧ T 5 = 16 * x ^ 5 - 20 * x ^ 3 + 5 * x ∧ T 6 = 32 * x ^ 6 - 48 * x ^ 4 + 18 * x ^ 2 - 1
  have r (n : ℕ) : T (n + 2) = 2 * x * T (n + 1) - T n := by simp [T]
  have r0 : T 0 = 1 := by simp [T]
  have r1 : T 1 = x := by simp [T]
  refine ⟨r0, r1, ?_, ?_, ?_, ?_, ?_⟩ <;> simp only [r, r0, r1, Nat.reduceAdd] <;> ring

set_option maxHeartbeats 20000000 in
lemma is_table : IsTable cert.μ Numerics.Z Numerics.h Numerics.stretch Numerics.W := by
  intro a b J
  --> a b : ℝ;  J : ℕ → ℕ → ℝ  ⊢ (long)
  have ta := T_values a; have tb := T_values b
  --> ta : have T := fun n => Polynomial.eval a (Polynomial.Chebyshev.T ℝ ↑n); T 0 = 1 ∧ T 1 = a ∧ T 2 = 2 * a ^ 2 - 1 ∧ T 3 = 4 * a ^ 3 - 3 * a ∧ T 4 = 8 * a ^ 4 - 8 * a ^ 2 + 1 ∧ T 5 = 16 * a ^ 5 - 20 * a ^ 3 + 5 * a ∧ T 6 = 32 * a ^ 6 - 48 * a ^ 4 + 18 * a ^ 2 - 1
  --> tb : have T := fun n => Polynomial.eval b (Polynomial.Chebyshev.T ℝ ↑n); T 0 = 1 ∧ T 1 = b ∧ T 2 = 2 * b ^ 2 - 1 ∧ T 3 = 4 * b ^ 3 - 3 * b ∧ T 4 = 8 * b ^ 4 - 8 * b ^ 2 + 1 ∧ T 5 = 16 * b ^ 5 - 20 * b ^ 3 + 5 * b ∧ T 6 = 32 * b ^ 6 - 48 * b ^ 4 + 18 * b ^ 2 - 1
  --> ⊢ (long)
  dsimp only at ta tb
  simp only [opW, sum_range_succ, sum_range_zero, ta, tb]
  simp only [Numerics.W, Numerics.W00, Numerics.W01, Numerics.W02, Numerics.W03, Numerics.W05, Numerics.W10, Numerics.W11, Numerics.W13, Numerics.W16, Numerics.W20, Numerics.W26, Numerics.W30, Numerics.W36, Numerics.W40, Numerics.W46, Numerics.W50, Numerics.W56, Nat.reduceEqDiff, ↓reduceIte, Nat.cast_zero, zero_mul, add_zero, zero_add]
  simp only [kin, divg, Cert.μ, cert, Numerics.mu, Numerics.Z, Numerics.h, Numerics.stretch, Nat.reduceEqDiff, ↓reduceIte,
    Nat.cast_ofNat, Nat.cast_one]
  refine ⟨?_, ?_, ?_, ?_⟩ <;> ring

section
variable (pos : 0 < Numerics.envelope ∧ 0 < Numerics.na ∧ 0 < Numerics.nb)

def trial : Trial where
  s := ⟨Numerics.h, Numerics.stretch, by norm_num [Numerics.h], by norm_num [Numerics.stretch]⟩
  R := ⟨Numerics.envelope, Numerics.nl, Numerics.E, Numerics.lam, Numerics.F, pos.1.ne', fun _ => abs_nonneg _⟩
  nr := Numerics.nr
  na := Numerics.na
  nb := Numerics.nb
  c0 := Numerics.item 12
  J i := if i = 0 then Numerics.J0 else if i = 1 then Numerics.J1 else if i = 2 then Numerics.J2 else if i = 3 then Numerics.J3
    else if i = 4 then Numerics.J4 else if i = 5 then Numerics.J5 else Numerics.J6
  W := Numerics.W
  na0 := pos.2.1
  nb0 := pos.2.2
  J0 r j k h := by simp only [↓reduceIte, Numerics.J0, Nat.cast_zero]; /-> ⊢ (if j < Numerics.na ∧ k < Numerics.nb then Numerics.coefficient r j k else 0) = 0 -/ exact if_neg (by omega)
  J1 r := rfl
  J2 r := rfl
  J3 r := rfl
  J4 r := rfl
  J5 r := rfl
  J6 r := by funext j k; /-> j k : ℕ  ⊢ (if 6 = 0 then Numerics.J0 else if 6 = 1 then Numerics.J1 else if 6 = 2 then Numerics.J2 else if 6 = 3 then Numerics.J3 else if 6 = 4 then Numerics.J4 else if 6 = 5 then Numerics.J5 else Numerics.J6) r j k = if j = 0 ∧ k = 0 then Numerics.item 12 r else 0 -/ simp [Numerics.J6]

lemma betas_eq (i j t) : Numerics.betas i j t = beta (Numerics.lam i + Numerics.lam j + 2) (2 * Numerics.envelope + t) := by
  rw [beta_add, prod_div_distrib, ← mul_div_assoc]
  --> ⊢ Numerics.betas i j t = (beta … (2 * Numerics.envelope) * ∏ x ∈ range t, ↑(2 * Numerics.envelope + 1 + x)) / ∏ x ∈ range t, (Numerics.lam i + Numerics.lam j + 2 + ↑(2 * Numerics.envelope + 1 + x))
  simp only [Numerics.betas, Numerics.beta0, beta, Nat.cast_ofNat]
  split_ifs
  --> h✝ : j ≤ i  ⊢ (long)
  · rfl
  --> h✝¹ : ¬j ≤ i;  h✝ : i ≤ j  ⊢ (long)
  · rw [add_comm (Numerics.lam j)]
  --> h✝¹ : ¬j ≤ i;  h✝ : ¬i ≤ j
  --> ⊢ (0 * ∏ u ∈ range t, ↑(2 * Numerics.envelope + 1 + u)) / ∏ u ∈ range t, (Numerics.lam i + Numerics.lam j + 2 + ↑(2 * Numerics.envelope + 1 + u)) = ((↑(2 * Numerics.envelope).factorial / ∏ j_1 ∈ range (2 * Numerics.envelope + 1), (Numerics.lam i + Numerics.lam j + 2 + ↑j_1)) * ∏ u ∈ range t, ↑(2 * Numerics.envelope + 1 + u)) / …
  · omega
lemma co_eq (i o j) : Numerics.co i o j = co Numerics.E (Numerics.envelope + 2) (Numerics.lam i) o j := by
  simp only [Numerics.co, co, Nat.cast_ofNat, Nat.cast_zero, Nat.cast_one]
lemma gram_eq {o p : ℕ} (h : p ≤ o) (r s) : Numerics.gram o r p s = (trial pos).R.G o r p s := by
  have e (j l) : 2 * Numerics.envelope + (j + l) = Numerics.envelope + j + (Numerics.envelope + l) := by omega
  simp only [Numerics.gram, Numerics.gram1, Numerics.gram0, if_pos h, short_eq, Numerics.g, Nat.cast_zero, skip_zero, betas_eq, co_eq, e]; /-> ⊢ ∑ x ∈ range Numerics.nl, Numerics.F s x * ∑ x_1 ∈ range Numerics.nl, Numerics.F r x_1 * ∑ x_2 ∈ range 5, co Numerics.E (↑Numerics.envelope + 2) (Numerics.lam x_1) o x_2 * ∑ x_3 ∈ range 5, co Numerics.E (↑Numerics.envelope + 2) (Numerics.lam x) p x_3 * beta (Numerics.lam x_1 + Numerics.lam x + 2) (Numerics.envelope + x_2 + (Numerics.envelope + x_3)) = (trial pos).R.G o r p s -/ rfl
lemma hf_eq (j) : Numerics.hf j = hf j := by simp only [Numerics.hf, hf, Nat.cast_ofNat, Nat.cast_one]
lemma gl_eq (i j) : Numerics.gl i j = gl i j := by
  simp only [Numerics.gl, short_eq, gl, hf_eq, Numerics.intT, intT, Nat.cast_zero, Nat.cast_one]

lemma sum_reach {n N : ℕ} {f : ℕ → ℝ} (h : n ≤ N ∧ ∀ k < N, k < n ∨ f k = 0) (g : ℕ → ℝ) :
    ∑ k ∈ range n, f k * g k = ∑ k ∈ range N, f k * g k :=
  (sum_supp h.1 fun k a b => by rw [(h.2 k b).resolve_left (by omega), zero_mul]).symm

variable (rW : ∀ o < 6, ∀ i < 7, ∀ m < 7, Numerics.reachW o i m ≤ 5 ∧ ∀ l < 5, l < Numerics.reachW o i m ∨ Numerics.W o i m l = 0)
include rW
lemma Y_eq {o : ℕ} (h : o < 6) (r j k) : (trial pos).Y o r j k = Numerics.Y o r j k := by
  simp only [Trial.Y, Numerics.Y, Nat.cast_zero, skip_zero]
  refine sum_congr rfl fun i hi => sum_congr rfl fun m hm => ?_
  --> i : ℕ;  hi : i ∈ range 7;  m : ℕ;  hm : m ∈ range 7
  --> ⊢ ∑ l ∈ range 5, (trial pos).W o i m l * ((trial pos).J i r (j + m) (k + l) + (trial pos).J i r (j - m + (m - j)) (k + l) + ((trial pos).J i r (j + m) (k - l + (l - k)) + (trial pos).J i r (j - m + (m - j)) (k - l + (l - k)))) = ∑ x ∈ range (Numerics.reachW o i m), Numerics.W o i m x * Numerics.four i r (j + m) (j - m + (m - j)) (k + x) (k - x + (x - k))
  rw [mem_range] at hi hm
  --> hi : i < 7;  hm : m < 7
  rw [sum_reach (rW o h i hi m hm)]
  --> ⊢ … = ∑ k_1 ∈ range 5, Numerics.W o i m k_1 * Numerics.four i r (j + m) (j - m + (m - j)) (k + k_1) (k - k_1 + (k_1 - k))
  refine sum_congr rfl fun l _ => ?_
  --> l : ℕ;  x✝ : l ∈ range 5
  --> ⊢ … = Numerics.W o i m l * Numerics.four i r (j + m) (j - m + (m - j)) (k + l) (k - l + (l - k))
  simp only [trial, Numerics.four]; split_ifs <;> rfl

variable (rY : ∀ o < 6, ∀ r < Numerics.nr, ∀ j < Numerics.na + 6,
  Numerics.reach o r j ≤ Numerics.nb + 4 ∧ ∀ k < Numerics.nb + 4, k < Numerics.reach o r j ∨ Numerics.Y o r j k = 0)
include rY
lemma en_eq {o : ℕ} (h : o < 5) : (trial pos).en o = Numerics.en o := by
  rw [Trial.en, Numerics.en]
  refine sum_congr rfl fun r hr => sum_congr rfl fun s hs => congrArg₂ _ (gram_eq pos (by omega) ..).symm (sum_congr rfl fun j hj => ?_)
  --> r : ℕ;  hr : r ∈ range Numerics.nr;  s : ℕ;  hs : s ∈ range Numerics.nr;  j : ℕ
  --> hj : j ∈ range (Numerics.na + 6)
  --> ⊢ ∑ k ∈ range ((trial pos).nb + 4), (trial pos).Y o r j k * ∑ j' ∈ range ((trial pos).na + 6), gl j j' * ∑ k' ∈ range ((trial pos).nb + 4), gl k k' * (trial pos).Y 5 s j' k' = ∑ k ∈ range (Numerics.reach o r j), Numerics.Y o r j k * Numerics.dual s j k
  rw [mem_range] at hr hs hj
  --> hr : r < Numerics.nr;  hs : s < Numerics.nr;  hj : j < Numerics.na + 6
  rw [sum_reach (rY o (by omega) r hr j hj)]
  --> ⊢ … = ∑ k ∈ range (Numerics.nb + 4), …
  refine sum_congr rfl fun k _ => congrArg₂ _ (Y_eq pos rW (by omega) ..) ?_
  --> k : ℕ;  x✝ : k ∈ range (Numerics.nb + 4)  ⊢ … = Numerics.dual s j k
  simp only [Numerics.dual, Numerics.dual0, short_eq, gl_eq, Y_eq pos rW (o := 5) (by omega)]
  --> ⊢ ∑ x ∈ range ((trial pos).na + 6), gl j x * ∑ x_1 ∈ range ((trial pos).nb + 4), gl k x_1 * Numerics.Y 5 s x x_1 = ∑ x ∈ range (Numerics.na + 6), gl j x * ∑ x_1 ∈ range (Numerics.reach 5 s x), gl k x_1 * Numerics.Y 5 s x x_1
  refine sum_congr rfl fun m hm => congrArg _ ?_
  --> m : ℕ;  hm : m ∈ range (Numerics.na + 6)
  --> ⊢ ∑ x ∈ range ((trial pos).nb + 4), gl k x * Numerics.Y 5 s m x = ∑ x ∈ range (Numerics.reach 5 s m), gl k x * Numerics.Y 5 s m x
  simp only [mul_comm (gl _ _)]
  --> ⊢ ∑ x ∈ range ((trial pos).nb + 4), Numerics.Y 5 s m x * gl k x = ∑ x ∈ range (Numerics.reach 5 s m), Numerics.Y 5 s m x * gl k x
  exact (sum_reach (rY 5 (by omega) s hs m (mem_range.1 hm)) _).symm

lemma pair_eq {o r p s : ℕ} (ho : o < 5) (hp : p ≤ o) (hr : r < Numerics.nr) (hs : s < Numerics.nr) :
    (trial pos).pair o r p s = Numerics.pair o r p s := by
  rw [Trial.pair, Numerics.pair]
  --> ⊢ (trial pos).R.G o r p s * ∑ j ∈ range ((trial pos).na + 6), hf j * ∑ k ∈ range ((trial pos).nb + 4), hf k * ((trial pos).Y o r j k * (trial pos).Y p s j k) = Numerics.gram o r p s * ∑ j ∈ range (Numerics.na + 6), Numerics.hf j * (∑ k ∈ range (min (Numerics.reach o r j) (Numerics.reach p s j)), Numerics.Y o r j k * Numerics.Y p s j k - Numerics.hf 0 * (Numerics.Y o r j 0 * Numerics.Y p s j 0))
  refine congrArg₂ _ (gram_eq pos hp ..).symm (sum_congr rfl fun j hj => congrArg₂ _ (hf_eq j).symm ?_)
  --> j : ℕ;  hj : j ∈ range (Numerics.na + 6)
  --> ⊢ ∑ k ∈ range ((trial pos).nb + 4), hf k * ((trial pos).Y o r j k * (trial pos).Y p s j k) = ∑ k ∈ range (min (Numerics.reach o r j) (Numerics.reach p s j)), Numerics.Y o r j k * Numerics.Y p s j k - Numerics.hf 0 * (Numerics.Y o r j 0 * Numerics.Y p s j 0)
  rw [mem_range] at hj
  --> hj : j < Numerics.na + 6
  have a := rY o (by omega) r hr j hj; have b := rY p (by omega) s hs j hj
  --> a : Numerics.reach o r j ≤ Numerics.nb + 4 ∧ ∀ k < Numerics.nb + 4, k < Numerics.reach o r j ∨ Numerics.Y o r j k = 0
  --> b : Numerics.reach p s j ≤ Numerics.nb + 4 ∧ ∀ k < Numerics.nb + 4, k < Numerics.reach p s j ∨ Numerics.Y p s j k = 0
  rw [← sum_supp (N := Numerics.nb + 4) (n := min _ _) (by omega) fun k u v => by
    --> k : ℕ;  u : min (Numerics.reach o r j) (Numerics.reach p s j) ≤ k;  v : k < Numerics.nb + 4
    --> ⊢ Numerics.Y o r j k * Numerics.Y p s j k = 0
    rcases min_le_iff.1 u with u | u
    --> u : Numerics.reach o r j ≤ k
    · rw [(a.2 k v).resolve_left (by omega), zero_mul]
    --> u : Numerics.reach p s j ≤ k
    · rw [(b.2 k v).resolve_left (by omega), mul_zero]]
  --> ⊢ … = ∑ j_1 ∈ range (Numerics.nb + 4), Numerics.Y o r j j_1 * Numerics.Y p s j j_1 - …
  simp only [Y_eq pos rW (o := o) (by omega), Y_eq pos rW (o := p) (by omega), hf_eq, show (trial pos).nb = Numerics.nb from rfl]
  --> ⊢ ∑ x ∈ range (Numerics.nb + 4), hf x * (Numerics.Y o r j x * Numerics.Y p s j x) = … - hf 0 * …
  rw [sum_range_succ' _ (Numerics.nb + 3), sum_range_succ' _ (Numerics.nb + 3)]
  --> ⊢ ∑ k ∈ range (Numerics.nb + 3), hf (k + 1) * (Numerics.Y o r j (k + 1) * Numerics.Y p s j (k + 1)) + … = ∑ k ∈ range (Numerics.nb + 3), Numerics.Y o r j (k + 1) * Numerics.Y p s j (k + 1) + Numerics.Y o r j 0 * Numerics.Y p s j 0 - hf 0 * (Numerics.Y o r j 0 * Numerics.Y p s j 0)
  simp only [hf, Nat.add_one_ne_zero, ↓reduceIte, one_mul]; /-> ⊢ ∑ x ∈ range (Numerics.nb + 3), Numerics.Y o r j (x + 1) * Numerics.Y p s j (x + 1) + 1 / 2 * … = ∑ x ∈ range (Numerics.nb + 3), Numerics.Y o r j (x + 1) * Numerics.Y p s j (x + 1) + … - 1 / 2 * … -/ ring

lemma var_eq : (trial pos).var = ∑ p ∈ range (5 * Numerics.nr), Numerics.row p := by
  rw [Trial.var, show (trial pos).nr = Numerics.nr from rfl]
  --> ⊢ ∑ p ∈ range (5 * Numerics.nr), ((trial pos).pair (p / Numerics.nr) (p % Numerics.nr) (p / Numerics.nr) (p % Numerics.nr) + 2 * ∑ p' ∈ range p, (trial pos).pair (p / Numerics.nr) (p % Numerics.nr) (p' / Numerics.nr) (p' % Numerics.nr)) = …
  refine sum_congr rfl fun p hp => ?_
  --> p : ℕ;  hp : p ∈ range (5 * Numerics.nr)  ⊢ … + … = Numerics.row p
  rw [mem_range] at hp
  --> hp : p < 5 * Numerics.nr
  have e (q) (h : q ≤ p) := pair_eq pos rW rY (Nat.div_lt_of_lt_mul (m := p) (n := Numerics.nr) (by omega)) (Nat.div_le_div_right h)
    (Nat.mod_lt p (by omega)) (Nat.mod_lt q (by omega))
  --> e : ∀ q ≤ p, (trial pos).pair (p / Numerics.nr) (p % Numerics.nr) (q / Numerics.nr) (q % Numerics.nr) = Numerics.pair (p / Numerics.nr) (p % Numerics.nr) (q / Numerics.nr) (q % Numerics.nr)
  rw [Numerics.row, e p le_rfl, sum_congr rfl fun q h => e q (mem_range.1 h).le]
end

theorem bounds (h : Facts) (neg : Numerics.lower ≤ 0) : Claim Numerics.lower ∧ ¬Claim Numerics.upper := by
  have gap := (cert_valid h).gap (cert_mu ▸ muOf_pos mass_pos)
  --> gap : Gap cert.μ cert.β
  obtain ⟨-, -, -, -, -, h1, rW, rY, h2, -⟩ := h
  --> h1 : 0 < Numerics.envelope ∧ 0 < Numerics.na ∧ 0 < Numerics.nb ∧ Numerics.E < 0 ∧ 0 < Numerics.gamma ∧ Numerics.gamma ^ 2 ≤ 12 * (2 * Numerics.stretch - 1)
  --> rW : ∀ o < 6, ∀ i < 7, ∀ m < 7, Numerics.reachW o i m ≤ 5 ∧ ∀ l < 5, l < Numerics.reachW o i m ∨ Numerics.W o i m l = 0
  --> rY : ∀ o < 6, ∀ r < Numerics.nr, ∀ j < Numerics.na + 6, Numerics.reach o r j ≤ Numerics.nb + 4 ∧ ∀ k < Numerics.nb + 4, k < Numerics.reach o r j ∨ Numerics.Y o r j k = 0
  --> h2 : Numerics.lower < Numerics.beta ∧ Numerics.excess + (Numerics.E - Numerics.beta) * Numerics.norm < 0 ∧ Numerics.excess + (Numerics.E - Numerics.upper) * Numerics.norm < 0 ∧ Numerics.variance + 2 * (Numerics.E - Numerics.beta) * Numerics.excess + (Numerics.E - Numerics.beta) ^ 2 * Numerics.norm + (Numerics.beta - Numerics.lower) * (Numerics.excess + (Numerics.E - Numerics.beta) * Numerics.norm) ≤ 0
  obtain ⟨p1, p2, p3, E0, γ0, hγ⟩ := h1
  --> p1 : 0 < Numerics.envelope;  p2 : 0 < Numerics.na;  p3 : 0 < Numerics.nb;  E0 : Numerics.E < 0
  --> γ0 : 0 < Numerics.gamma;  hγ : Numerics.gamma ^ 2 ≤ 12 * (2 * Numerics.stretch - 1)
  have pos := And.intro p1 (And.intro p2 p3)
  --> pos : 0 < Numerics.envelope ∧ 0 < Numerics.na ∧ 0 < Numerics.nb
  obtain ⟨ψ, K, D, e, gr, cψ, hN, he, hV, hD⟩ := (trial pos).integrals is_table Z_pos E0 γ0 hγ
  --> ψ : Fn;  K D : P → ℝ;  e : ψ.v = (trial pos).psi;  gr : Green cert.μ ψ K;  cψ : Cpt ψ.v
  --> hN : HI (fun q => wt q * ψ.v q ^ 2) (4 * (trial pos).s.h ^ 4 * (trial pos).s.k / (Numerics.Z * (trial pos).R.E ^ 2) * (trial pos).en 4)
  --> he : HI (fun q => ψ.v q * (K q + vw (trial pos).R.E q * ψ.v q)) (4 * (trial pos).s.h ^ 4 * (trial pos).s.k / (Numerics.Z * -(trial pos).R.E) * ∑ o ∈ range 5, (trial pos).en o)
  --> hV : HI D (2 * (trial pos).s.k * (trial pos).s.h ^ 2 / (Numerics.gamma * Numerics.Z ^ 2) * (Real.pi ^ 2 / 4 * (trial pos).var))
  --> hD : ∀ q ∈ O, (K q + vw (trial pos).R.E q * ψ.v q) ^ 2 ≤ wt q * D q
  rw [cert_mu] at gap gr
  --> gap : Gap (muOf ![firstMass, secondMass, 1]) cert.β
  --> gr : Green (muOf ![firstMass, secondMass, 1]) ψ K
  replace hN := hN.congr (J := Numerics.norm) (fun _ _ => rfl) (by
    --> ⊢ 4 * (trial pos).s.h ^ 4 * (trial pos).s.k / (Numerics.Z * (trial pos).R.E ^ 2) * (trial pos).en 4 = Numerics.norm
    rw [en_eq pos rW rY (by omega), Numerics.norm]; /-> ⊢ … * Numerics.en 4 = 4 * Numerics.h ^ 4 * Numerics.stretch / (Numerics.Z * Numerics.E ^ 2) * Numerics.en 4 -/ rfl)
  --> hN : HI (fun x => wt x * ψ.v x ^ 2) Numerics.norm
  replace he := he.congr (J := Numerics.excess) (fun _ _ => rfl) (by
    --> ⊢ 4 * (trial pos).s.h ^ 4 * (trial pos).s.k / (Numerics.Z * -(trial pos).R.E) * ∑ o ∈ range 5, (trial pos).en o = Numerics.excess
    rw [sum_congr rfl fun o h => en_eq pos rW rY (mem_range.1 h), Numerics.excess]; /-> ⊢ … * ∑ o ∈ range 5, Numerics.en o = 4 * Numerics.h ^ 4 * Numerics.stretch / (Numerics.Z * -Numerics.E) * ∑ o ∈ range 5, Numerics.en o -/ rfl)
  --> he : HI (fun x => ψ.v x * (K x + vw (trial pos).R.E x * ψ.v x)) Numerics.excess
  replace hV := hV.congr (J := Numerics.variance) (fun _ _ => rfl) (by
    --> ⊢ 2 * (trial pos).s.k * (trial pos).s.h ^ 2 / (Numerics.gamma * Numerics.Z ^ 2) * (Real.pi ^ 2 / 4 * (trial pos).var) = Numerics.variance
    rw [var_eq pos rW rY, Numerics.variance]; /-> ⊢ … * (Real.pi ^ 2 / 4 * ∑ p ∈ range (5 * Numerics.nr), Numerics.row p) = 2 * Numerics.stretch * Numerics.h ^ 2 / (Numerics.gamma * Numerics.Z ^ 2) * (Real.pi ^ 2 / 4 * ∑ p ∈ range (5 * Numerics.nr), Numerics.row p) -/ rfl)
  --> hV : HI D Numerics.variance
  rw [show (trial pos).R.E = Numerics.E from rfl] at he hD
  --> hD : ∀ q ∈ O, (K q + vw Numerics.E q * ψ.v q) ^ 2 ≤ wt q * D q
  --> he : HI (fun x => ψ.v x * (K x + vw Numerics.E x * ψ.v x)) Numerics.excess
  refine ⟨lower mass_pos neg (temple gap gr cψ hN he hV hD h2.1 h2.2.1 h2.2.2.2), fun H => ?_⟩
  --> H : Claim Numerics.upper  ⊢ False
  refine h2.2.2.1.not_ge (((trial pos).variational mass_pos H ⟨cψ, (gr ψ).1⟩ e).trans_eq ?_)
  --> ⊢ Q (muOf ![firstMass, secondMass, 1]) Numerics.upper ψ = Numerics.excess + (Numerics.E - Numerics.upper) * Numerics.norm
  exact (((((gr ψ).2 cψ).add he).add (hN.mul (Numerics.E - Numerics.upper))).congr (fun q _ => by unfold vw; ring) (by ring)).2

end TB
end

theorem main : Facts → Claim (-0.5385949827982497726303742310148314745054807919560425501167977226551541657826612409795805846673243914144157791457026237157584240126492467076549834197050221737166065910442581919829221244839866648583347) ∧ ¬Claim (-0.5385949827982497726303742310148314745054807919560425501167977226551541657826612409795805846673243914144157791457026237157584240126492467076549834197050221737166065910442581919829221244839866648571044) :=
  fun h => TB.bounds h (by unfold Numerics.lower; norm_num)
```
